# The entropy of the hard-sphere fluid: a lower bound proved in Lean

## Problem

I want a rigorous lower bound on the excess free energy per particle of the classical hard-sphere fluid, the reference system of the theory of liquids, when the spheres fill 30% of space. In units of kT it is the entropy per particle that the fluid lacks, compared with an ideal gas: the limit for large N of −(1/N) ln P, where P is the probability that no two of N spheres of diameter 1 overlap, if their centres are placed independently and uniformly in a cube of volume πN/(6 × 0.3). The known value, from my own Monte Carlo simulation, is 1.9014.

## Result

The exact value is at least 1.656905. That is below the reference value by 13% of that value's size.

## The claim in Lean 4

```lean
import Mathlib

open MeasureTheory

abbrev Space := EuclideanSpace ℝ (Fin 3)

/-- The fraction of space that the spheres fill. -/
noncomputable def packing : ℝ := 0.3

/-- The arrangements of `N` spheres of diameter 1 that don't overlap, with their centres in a cube of
side `L`. -/
def arrangements (N : ℕ) (L : ℝ) : Set (Fin N → Space) :=
  {x | (∀ i k, x i k ∈ Set.Icc 0 L) ∧ ∀ i j, i ≠ j → 1 ≤ ‖x i - x j‖}

/-- The probability that `N` spheres don't overlap, if they are placed at random in a cube of which they
would fill the fraction `packing`. -/
noncomputable def chance (N : ℕ) : ℝ :=
  let L : ℝ := (Real.pi * N / (6 * packing)) ^ (1 / 3 : ℝ)
  volume.real (arrangements N L) / L ^ (3 * N)

/-- At every large enough size, the excess free energy per sphere is at least `bound`. -/
def Claim (bound : ℝ) : Prop :=
  ∀ᶠ n : ℕ in Filter.atTop, chance n ≤ Real.exp (-(n * bound))
```

## Numerical facts

These assertions were checked in ball arithmetic. The proof assumes them, as the proposition `Facts` about exact real numbers, with their definitions in the namespace `Numerics`. A body of `...` stands for an array in the certificate.

```python
# Checks a chain of certificates, each of which bounds the density at one activity. See solver/README.md.
bits = 192

def size(i: Nat) -> Nat: ...
unit = size(0)  # Radial piece p is [knot(p), knot(p + 1)) / unit.
M = size(1)  # The fields live on the first M pieces,
core = size(2)  # of which this many make up the unit ball,
D = size(3)  # and are polynomials with D coefficients there.
L = size(4)  # The number of angular momenta,
L0 = size(5)  # and of those in the family of an occupied ball.
links = size(6)  # There are links + 1 certificates.
steps = size(7)  # Terms per link in the Riemann sum for the pressure.
nP = D + 2 * (L - 1)
nU = D + 2 * (L0 - 1)
nJ = 2 * nU + 3
n1 = 2 * (D + L)
n2 = max(n1 + 1, nJ + 2 * L0)

def knot(p: Nat) -> Nat: ...
def piece(m: Nat) -> Nat: ...
def activity(c: Nat) -> Real: ...
def slack(c: Nat) -> Real: ...
def tolerance(c: Nat, job: Nat) -> Real: ...
def weight(c: Nat, k: Nat) -> Real: ...
def rank(c: Nat, l: Nat, f: Nat) -> Nat: ...
def first(c: Nat, l: Nat, f: Nat) -> Nat: ...
def offset(s: Nat) -> Real: ...
def shape(s: Nat, w: Nat, p: Nat, i: Nat) -> Real: ...

cells = knot(M + 1)
assert 0 < unit and 0 < D and 0 < L0 and L0 <= L and core <= M and knot(0) == 0 and knot(core) == unit and cells == 2 * knot(M)
assert all(knot(p) <= knot(p + 1) for p in range(M + 1))
assert all(piece(m) <= M and knot(piece(m)) <= m and m < knot(piece(m) + 1) for m in range(cells))
assert all(0 < activity(c) and 0 <= slack(c) and all(l < L0 or rank(c, l, 1) == 0 for l in range(L)) for c in range(links + 1))
assert all(activity(c) <= activity(c + 1) for c in range(links))

@table(M + 2)
def radius(p: Nat) -> Real:
    return knot(p) / unit

# ---- The kernels. x = 0 is the view from an arbitrary point, and x = 1 that from the centre of a cavity.
# Family f = 0 has the squares for an empty unit ball, and f = 1 those for an occupied one.

# The radial functions of square s: w = 0 for particles, 1 for free volume, 2 for the ball's only particle.
@table(size(8), 3, M + 1, D)
def field(s: Nat, w: Nat, p: Nat, i: Nat) -> Real:
    return sum(shape(s, w, p, i + u) * choose(i + u, i) * (-(radius(p) + radius(p + 1)) / 2) ** u for u in range(D - i)) if p < M else 0

def outside(p: Nat) -> Nat:
    return 0 if p < core else 1

def allowed(x: Nat, p: Nat) -> Real:
    return real(1 if x == 0 else outside(p))

def total(x: Nat, s: Nat, p: Nat, i: Nat) -> Real:
    return allowed(x, p) * field(s, 0, p, i) + field(s, 1, p, i)

def mark(x: Nat, s: Nat, p: Nat, i: Nat) -> Real:
    return (1 - allowed(x, p)) * field(s, 2, p, i)

def constant(l: Nat, s: Nat) -> Real:
    return offset(s) * real(0) ** l

@table(2, 2)
def sign(x: Nat, f: Nat) -> Real:
    return real(x) + f - 3 * real(x) * f

# The terms (n - k)(n - k - 1) >= 0.
@table(links + 1, 2, 3)
def count(c: Nat, x: Nat, d: Nat) -> Real:
    def term(k: Real) -> Real:
        return (k * (k + 1) if d == 0 else -2 * k if d == 1 else real(1)) if x == 0 else (-(k * (k + 1)) if d == 0 else k * (1 - k) if d == 1 else (k - 1) * (2 - k) / 2)
    return sum(abs(weight(c, k)) * term(k) for k in range(8))

@table(links + 1, 2)
def body0(c: Nat, x: Nat) -> Real:
    def term(l: Nat, f: Nat, s: Nat) -> Real:
        return sign(x, f) * constant(l, s) * constant(l, s)
    return count(c, x, 0) + sum(term(l, f, first(c, l, f) + v) for l in range(L) for f in range(2) for v in range(rank(c, l, f)))

@table(links + 1, 2, M + 1, n1)
def body1(c: Nat, x: Nat, p: Nat, k: Nat) -> Real:
    def term(l: Nat, f: Nat, s: Nat) -> Real:
        def same(i: Nat, j: Nat) -> Real:
            return sign(x, f) * allowed(x, p) * field(s, 0, p, i) * field(s, 0, p, j) + f * mark(x, s, p, i) * (field(s, 2, p, j) - 2 * field(s, 0, p, j))
        cross = 2 * constant(l, s) * (sign(x, f) * total(x, s, p, k) - f * mark(x, s, p, k)) if k < D else 0
        return cross + sum(same(i, k - (2 * l + i)) if 2 * l + i <= k and k < 2 * l + i + D else 0 for i in range(D))
    return (count(c, x, 1) * (1 - allowed(1, p)) if k == 0 else 0) + sum(term(l, f, first(c, l, f) + v) for l in range(L) for f in range(2) for v in range(rank(c, l, f)))

@table(links + 1, 2, 2, M, M, L, D, D)
def gram(c: Nat, x: Nat, e: Nat, p: Nat, q: Nat, l: Nat, i: Nat, j: Nat) -> Real:
    def term(f: Nat, s: Nat) -> Real:
        return sign(x, f) * field(s, 1, p, i) * field(s, 1, q, j) if e == 0 else (sign(x, f) * total(x, s, p, i) - 2 * f * mark(x, s, p, i)) * total(x, s, q, j)
    counted = count(c, x, 2) * (1 - allowed(1, p)) * (1 - allowed(1, q)) * e if l == 0 and i == 0 and j == 0 else 0
    return counted + sum(term(f, first(c, l, f) + v) for f in range(2) for v in range(rank(c, l, f)))

# The coefficient of a^(2u) b^(2v) t^(2m) in (ab)^l P_l(cos), for a triangle whose side t faces the angle.
@table(L, L, L, L)
def legendre(l: Nat, u: Nat, v: Nat, m: Nat) -> Real:
    return (real(1) if u == 0 and v == 0 and m == 0 else 0) if l == 0 else (2 * real(l) - 1) / (2 * real(l)) * ((0 if u == 0 else legendre(l - 1, u - 1, v, m)) + (0 if v == 0 else legendre(l - 1, u, v - 1, m)) - (0 if m == 0 else legendre(l - 1, u, v, m - 1))) - (real(l) - 1) / l * (0 if u == 0 else 0 if v == 0 else legendre(l - 2, u - 1, v - 1, m))

# The coefficient of a^i b^j t^(2m) in the two-point kernel.
def body2(c: Nat, x: Nat, top: Nat, e: Nat, p: Nat, q: Nat, i: Nat, j: Nat, m: Nat) -> Real:
    def term(l: Nat, u: Nat, v: Nat) -> Real:
        return (legendre(l, u, v, m) * gram(c, x, e, p, q, l, i - 2 * u, j - 2 * v) if 2 * v <= j and j < 2 * v + D else 0) if 2 * u <= i and i < 2 * u + D else 0
    return sum(term(l, u, l - m - u) for l in range(top) for u in range(l + 1 - m))

@table(links + 1, 2, M, M, L0, nU, nU)
def pointKernel(c: Nat, e: Nat, p: Nat, q: Nat, m: Nat, i: Nat, j: Nat) -> Real:
    return body2(c, 0, L0, e, p, q, i, j, m)

@table(links + 1, 2, M, M, L, nP, nP)
def cavityKernel(c: Nat, e: Nat, p: Nat, q: Nat, m: Nat, i: Nat, j: Nat) -> Real:
    return body2(c, 1, L, e, p, q, i, j, m)

def corner(c: Nat, p: Nat, q: Nat, r: Nat, i: Nat, j: Nat, k: Nat) -> Real:
    return (cavityKernel(c, outside(r), p, q, k // 2, i, j) if k % 2 == 0 and k // 2 < L else 0) if p < M and q < M else 0

# ---- Integrating over the arbitrary point.

# The coefficient of r^k in the integral of a^i (a + t r)^j over 0 < a < b r + e.
def primitive(i: Nat, j: Nat, t: Real, b: Real, e: Real, k: Nat) -> Real:
    def term(u: Nat, w: Nat) -> Real:
        return choose(j, u) * t ** (j - u) / (i + u + 1) * (choose(i + u + 1, w) * b ** w * e ** (i + u + 1 - w))
    return sum(term(u, k - (j - u)) if j - u <= k and k < j - u + (i + u + 1 + 1) else 0 for u in range(j + 1))

@table(2, M + 1, nU, nU, nJ)
def fixedEnd(t: Nat, p: Nat, i: Nat, j: Nat, k: Nat) -> Real:
    return primitive(i + 1, j + 2, 2 * real(t) - 1, 0, radius(p), k)

@table(2, 3, M + 1, nU, nU, nJ)
def movingEnd(t: Nat, s: Nat, q: Nat, i: Nat, j: Nat, k: Nat) -> Real:
    return primitive(i + 1, j + 2, 2 * real(t) - 1, -(2 * real(t) - 1), (real(s) - 1) * radius(q), k)

def clipped(m: Nat, p: Nat, q: Nat, t: Nat, s: Nat, i: Nat, j: Nat, k: Nat) -> Real:
    low = (real(s) - 1) * knot(q) - (2 * real(t) - 1) * m - t
    return 0 if low < 0 else movingEnd(t, s, q, i, j, k) if low < knot(p) else fixedEnd(t, p, i, j, k)

@table(cells, M + 1, M + 1, 2, 3, nU, nJ)
def flat(m: Nat, p: Nat, q: Nat, t: Nat, s: Nat, i: Nat, k: Nat) -> Real:
    low = (real(s) - 1) * knot(q) - (2 * real(t) - 1) * m - t
    return 0 if low < 0 else primitive(i + 1, 0, 2 * real(t) - 1, -(2 * real(t) - 1), (real(s) - 1) * radius(q), k) if low < knot(p) else primitive(i + 1, 0, 2 * real(t) - 1, 0, radius(p), k)

twoPi = 2 * pi

# The coefficient of r^k in r times the integral of a^i b^j over the lens of two balls at distance r, in cell m.
def lens(m: Nat, p: Nat, q: Nat, i: Nat, j: Nat, k: Nat) -> Real:
    odd = (-1) ** (j + 2)
    def side(t: Nat) -> Real:
        return clipped(m, p, q, t, 2, i, j, k) + (odd - 1) * clipped(m, p, q, t, 1, i, j, k) - odd * clipped(m, p, q, t, 0, i, j, k) + radius(q) ** (j + 2) * (flat(m, p, q, t, 0, i, k) - flat(m, p, q, t, 2, i, k))
    return twoPi / (j + 2) * (side(1) - side(0))

@table(cells, M, M, nJ, nU, nU)
def shells(m: Nat, p: Nat, q: Nat, k: Nat, i: Nat, j: Nat) -> Real:
    return lens(m, p + 1, q + 1, i, j, k) - lens(m, p + 1, q, i, j, k) - (lens(m, p, q + 1, i, j, k) - lens(m, p, q, i, j, k))

# The pair kernel times r, in cell m, is z pointPair + cavityPair.
@table(links + 1, cells, n2 + 1)
def pointPair(c: Nat, m: Nat, k: Nat) -> Real:
    return sum(sum(pointKernel(c, outside(piece(m)), p, q, w, i, j) * shells(m, p, q, k - 2 * w, i, j) for p in range(M) for q in range(M) for i in range(nU) for j in range(nU)) if 2 * w <= k and k < 2 * w + nJ else 0 for w in range(L0))

def cavityPair(c: Nat, m: Nat, k: Nat) -> Real:
    return (body1(c, 1, piece(m), k - 1) if 1 <= k and k < 1 + n1 else 0) - (slack(c) if k == 1 else 0)

@table(links + 1)
def single(c: Nat) -> Real:
    return sum(body1(c, 0, p, k) * (4 * pi * radius(p + 1) ** (k + 3) / (k + 3) - 4 * pi * radius(p) ** (k + 3) / (k + 3)) for p in range(M) for k in range(n1)) + slack(c) * (34 * radius(M) ** 3)

# ---- The polynomials that must be nonnegative.

# Minus the pair kernel, as a polynomial in the distance and the fraction of the way along link c.
def pairs(c: Nat, m: Nat, i: Nat, j: Nat) -> Real:
    dz = activity(c + 1) - activity(c)
    du = pointPair(c + 1, m, i) - pointPair(c, m, i)
    return -(activity(c) * pointPair(c, m, i) + cavityPair(c, m, i) if j == 0 else dz * pointPair(c, m, i) + activity(c) * du + cavityPair(c + 1, m, i) - cavityPair(c, m, i) if j == 1 else dz * du)

# Minus the triple kernel, as a polynomial in the three sides.
def triples(c: Nat, p: Nat, q: Nat, r: Nat, i: Nat, j: Nat, k: Nat) -> Real:
    return -(corner(c, p, q, r, i, j, k) + corner(c, q, p, r, j, i, k) + corner(c, p, r, q, i, k, j) + corner(c, r, p, q, k, i, j) + corner(c, q, r, p, j, k, i) + corner(c, r, q, p, k, j, i))

def source(job: Nat, c: Nat, p: Nat, q: Nat, r: Nat, i: Nat, j: Nat, k: Nat) -> Real:
    return triples(c, p, q, r, i, j, k) if job == 1 else pairs(c, p, i + (1 if p == 0 else 0), j) if k == 0 else 0

# ---- Bisection with Chebyshev models. Job 1 only concerns triangles with sorted sides. 0 means success.

def parts(h: Real, a: Nat, b: Nat, c: Nat) -> Nat:
    return 2 if 0.000000000001 < h and (a < 4 or 3 * max(b, c) <= 4 * a + 2) else 1

@table(3, 2)
def middle(n: Nat, w: Nat) -> Real:
    return real(w) - 1 / 2 if n == 2 else 0

@table(3)
def ratio(n: Nat) -> Real:
    return 1 / 2 if n == 2 else 1

# The coefficient of T_i(x) in x^m.
@table(n2, n2 + 1)
def power(m: Nat, i: Nat) -> Real:
    return 0 if m < i else real(1) if m == 0 else (power(m - 1, i + 1) + (0 if i == 0 else 2 if i == 1 else 1) * power(m - 1, i - 1)) / 2

# The coefficient of T_i(x) in T_m(middle + ratio x).
@table(3, 2, 2 * n2, 2 * n2 + 1)
def halve(n: Nat, w: Nat, m: Nat, i: Nat) -> Real:
    return 0 if m < i else real(1) if m == 0 else (1 if m == 1 else 2) * (middle(n, w) * halve(n, w, m - 1, i) + ratio(n) * ((halve(n, w, m - 1, i + 1) + (0 if i == 0 else 2 if i == 1 else 1) * halve(n, w, m - 1, i - 1)) / 2)) - (0 if m == 1 else 1) * halve(n, w, m - 2, i)

@table(3, 2, n2, n2)
def zoom(n: Nat, w: Nat, i: Nat, u: Nat) -> Real:
    return halve(n, w, i + u, i) if n == 2 else 1

# The coefficient of T_i(u) in (x + h u)^m.
def rescale(x: Real, h: Real, m: Nat, i: Nat) -> Real:
    return sum(choose(m, v) * h ** v * x ** (m - v) * power(v, i) for v in range(m + 1))

def leaf(job: Nat, rest: Real, v: Real, a: Real, b: Real, c: Real, x: Real, f: Real, y: Real, g: Real, z: Real, h: Real) -> Nat:
    low = v - (rest - abs(v) - abs(a) - abs(b) - abs(c))
    pull = max(0, (a * f + b * g - c * h) / (f * f + g * g + h * h))
    return 0 if abs(a) + abs(b) + abs(c) < low or job == 1 and abs(a - pull * f) + abs(b - pull * g) + abs(c + pull * h) < low - pull * (x + y - z) else 1

# 0 if the half-open box has no triangle with sorted sides.
def meets(job: Nat, x: Real, f: Real, y: Real, g: Real, z: Real, h: Real) -> Nat:
    return 0 if job == 1 and 0 < f and 0 < g and 0 < h and (y + g <= x - f or z + h <= y - g or x + f + y + g <= z - h) else 1

def failures(job: Nat, c: Nat, p: Nat, q: Nat, r: Nat, tol: Real, d0: Nat, d1: Nat, d2: Nat, x0: Real, h0: Real, x1: Real, h1: Real, x2: Real, h2: Real) -> Nat:
    @table(d0, d1, d2)
    def raw(i: Nat, j: Nat, k: Nat) -> Real:
        return source(job, c, p, q, r, i, j, k)
    @table(d0, d0)
    def move0(m: Nat, i: Nat) -> Real:
        return rescale(x0, h0, m, i)
    @table(d1, d1)
    def move1(m: Nat, i: Nat) -> Real:
        return rescale(x1, h1, m, i)
    @table(d2, d2)
    def move2(m: Nat, i: Nat) -> Real:
        return rescale(x2, h2, m, i)
    @table(d1, d2, d0)
    def t0(j: Nat, k: Nat, i: Nat) -> Real:
        return sum(move0(i + u, i) * raw(i + u, j, k) for u in range(d0 - i))
    @table(d2, d0, d1)
    def t1(j: Nat, k: Nat, i: Nat) -> Real:
        return sum(move1(i + u, i) * t0(i + u, j, k) for u in range(d1 - i))
    @table(d0, d1, d2)
    def t2(j: Nat, k: Nat, i: Nat) -> Real:
        return sum(move2(i + u, i) * t1(i + u, j, k) for u in range(d2 - i))
    e2 = real(0)
    s3 = parts(h0, d0, d1, d2)
    def split3(w3: Nat) -> Nat:
        @table(d1, d2, d0)
        def t3(j: Nat, k: Nat, i: Nat) -> Real:
            return sum(zoom(s3, w3, i, u) * t2(i + u, j, k) for u in range(d0 - i if s3 == 2 else 1))
        @table(d0)
        def norm3(i: Nat) -> Real:
            return sum(abs(t3(j, k, i)) for j in range(d1) for k in range(d2))
        d3 = min(d0, max(2, sum(1 if tol < sum(norm3(i + u) for u in range(d0 - i)) else 0 for i in range(d0))))
        e3 = e2 + sum(norm3(d3 + u) for u in range(d0 - d3))
        x3 = x0 + h0 * middle(s3, w3)
        h3 = h0 * ratio(s3)
        s4 = parts(h1, d1, d2, d3)
        def split4(w4: Nat) -> Nat:
            @table(d2, d3, d1)
            def t4(j: Nat, k: Nat, i: Nat) -> Real:
                return sum(zoom(s4, w4, i, u) * t3(i + u, j, k) for u in range(d1 - i if s4 == 2 else 1))
            @table(d1)
            def norm4(i: Nat) -> Real:
                return sum(abs(t4(j, k, i)) for j in range(d2) for k in range(d3))
            d4 = min(d1, max(2, sum(1 if tol < sum(norm4(i + u) for u in range(d1 - i)) else 0 for i in range(d1))))
            e4 = e3 + sum(norm4(d4 + u) for u in range(d1 - d4))
            x4 = x1 + h1 * middle(s4, w4)
            h4 = h1 * ratio(s4)
            s5 = parts(h2, d2, d3, d4)
            def split5(w5: Nat) -> Nat:
                @table(d3, d4, d2)
                def t5(j: Nat, k: Nat, i: Nat) -> Real:
                    return sum(zoom(s5, w5, i, u) * t4(i + u, j, k) for u in range(d2 - i if s5 == 2 else 1))
                @table(d2)
                def norm5(i: Nat) -> Real:
                    return sum(abs(t5(j, k, i)) for j in range(d3) for k in range(d4))
                d5 = min(d2, max(2, sum(1 if tol < sum(norm5(i + u) for u in range(d2 - i)) else 0 for i in range(d2))))
                e5 = e4 + sum(norm5(d5 + u) for u in range(d2 - d5))
                x5 = x2 + h2 * middle(s5, w5)
                h5 = h2 * ratio(s5)
                s6 = parts(h3, d3, d4, d5)
                def split6(w6: Nat) -> Nat:
                    @table(d4, d5, d3)
                    … (608 more lines like those above)
                                                                                                                                                                                                                            h56 = h53 * ratio(s56)
                                                                                                                                                                                                                            return 0 if 2 <= d54 and 2 <= d55 and 2 <= d56 and leaf(job, e56 + sum(norm56(i) for i in range(d56)), t56(0, 0, 0), t56(1, 0, 0), t56(0, 1, 0), t56(0, 0, 1), x54, h54, x55, h55, x56, h56) == 0 else 1
                                                                                                                                                                                                                        return sum(0 if meets(job, x54, h54, x55, h55, x53 + h53 * middle(s56, w), h53 * ratio(s56)) == 0 else split56(w) for w in range(s56))
                                                                                                                                                                                                                    return sum(0 if meets(job, x54, h54, x52 + h52 * middle(s55, w), h52 * ratio(s55), x53, h53) == 0 else split55(w) for w in range(s55))
                                                                                                                                                                                                                return 0 if 2 <= d51 and 2 <= d52 and 2 <= d53 and leaf(job, e53 + sum(norm53(i) for i in range(d53)), t53(0, 0, 0), t53(1, 0, 0), t53(0, 1, 0), t53(0, 0, 1), x51, h51, x52, h52, x53, h53) == 0 else sum(0 if meets(job, x51 + h51 * middle(s54, w), h51 * ratio(s54), x52, h52, x53, h53) == 0 else split54(w) for w in range(s54))
                                                                                                                                                                                                            return sum(0 if meets(job, x51, h51, x52, h52, x50 + h50 * middle(s53, w), h50 * ratio(s53)) == 0 else split53(w) for w in range(s53))
                                                                                                                                                                                                        return sum(0 if meets(job, x51, h51, x49 + h49 * middle(s52, w), h49 * ratio(s52), x50, h50) == 0 else split52(w) for w in range(s52))
                                                                                                                                                                                                    return 0 if 2 <= d48 and 2 <= d49 and 2 <= d50 and leaf(job, e50 + sum(norm50(i) for i in range(d50)), t50(0, 0, 0), t50(1, 0, 0), t50(0, 1, 0), t50(0, 0, 1), x48, h48, x49, h49, x50, h50) == 0 else sum(0 if meets(job, x48 + h48 * middle(s51, w), h48 * ratio(s51), x49, h49, x50, h50) == 0 else split51(w) for w in range(s51))
                                                                                                                                                                                                return sum(0 if meets(job, x48, h48, x49, h49, x47 + h47 * middle(s50, w), h47 * ratio(s50)) == 0 else split50(w) for w in range(s50))
                                                                                                                                                                                            return sum(0 if meets(job, x48, h48, x46 + h46 * middle(s49, w), h46 * ratio(s49), x47, h47) == 0 else split49(w) for w in range(s49))
                                                                                                                                                                                        return 0 if 2 <= d45 and 2 <= d46 and 2 <= d47 and leaf(job, e47 + sum(norm47(i) for i in range(d47)), t47(0, 0, 0), t47(1, 0, 0), t47(0, 1, 0), t47(0, 0, 1), x45, h45, x46, h46, x47, h47) == 0 else sum(0 if meets(job, x45 + h45 * middle(s48, w), h45 * ratio(s48), x46, h46, x47, h47) == 0 else split48(w) for w in range(s48))
                                                                                                                                                                                    return sum(0 if meets(job, x45, h45, x46, h46, x44 + h44 * middle(s47, w), h44 * ratio(s47)) == 0 else split47(w) for w in range(s47))
                                                                                                                                                                                return sum(0 if meets(job, x45, h45, x43 + h43 * middle(s46, w), h43 * ratio(s46), x44, h44) == 0 else split46(w) for w in range(s46))
                                                                                                                                                                            return 0 if 2 <= d42 and 2 <= d43 and 2 <= d44 and leaf(job, e44 + sum(norm44(i) for i in range(d44)), t44(0, 0, 0), t44(1, 0, 0), t44(0, 1, 0), t44(0, 0, 1), x42, h42, x43, h43, x44, h44) == 0 else sum(0 if meets(job, x42 + h42 * middle(s45, w), h42 * ratio(s45), x43, h43, x44, h44) == 0 else split45(w) for w in range(s45))
                                                                                                                                                                        … (40 more lines like those above)
        return sum(0 if meets(job, x3, h3, x1 + h1 * middle(s4, w), h1 * ratio(s4), x2, h2) == 0 else split4(w) for w in range(s4))
    return sum(0 if meets(job, x0 + h0 * middle(s3, w), h0 * ratio(s3), x1, h1, x2, h2) == 0 else split3(w) for w in range(s3))

def centre(p: Nat) -> Real:
    return (radius(p) + radius(p + 1)) / 2

def width(p: Nat) -> Real:
    return (radius(p + 1) - radius(p)) / 2

assert all(failures(0, c, m, 0, 0, tolerance(c, 0), n2, 3, 2, (m + 1 / 2) / unit, 1 / 2 / unit, 1 / 2, 1 / 2, 0, 0) == 0 for c in range(links) for m in range(cells))
assert all(knot(p + 1) + knot(q + 1) <= knot(r) or r < q or failures(1, c, p, q, r, tolerance(c, 1), nP, nP, nP, centre(p), width(p), centre(q), width(q), centre(r), width(r)) == 0 for c in range(links + 1) for q in range(M) for p in range(q + 1) for r in range(M + 1))

# ---- Integrating the density bound over log z.

def along(a: Real, b: Real, j: Nat) -> Real:
    return (1 - j / steps) * a + j / steps * b

def zed(c: Nat, j: Nat) -> Real:
    return along(activity(c), activity(c + 1), j)

def denominator(c: Nat, j: Nat) -> Real:
    return -(zed(c, j) * along(single(c), single(c + 1), j) + along(body0(c, 1), body0(c + 1, 1), j))

assert all(0 < denominator(c, j + 1) for c in range(links) for j in range(steps))
pressure = activity(0) + sum(zed(c, j + 1) * along(body0(c, 0), body0(c + 1, 0), j + 1) / denominator(c, j + 1) * log(zed(c, j + 1) / zed(c, j)) for c in range(links) for j in range(steps))

def freeEnergy(eta: Real) -> Real:
    return log(activity(links) / (6 * eta / pi)) + 1 - pressure / (6 * eta / pi)

assert 0 < steps
assert 1.656905 < show(freeEnergy(0.3))
```

The certificate's arrays, by value or by size: size = [4, 3, 2, 14, 14, 2, 51, 100000, 13903]; knot = [0, 1, 4, 8, 16]; piece = [0, 1, 1, 1, 2, 2, 2, 2, 3, 3, 3, 3, 3, 3, 3, 3]; activity: 52; slack: 52; weight: 52 × 8; tolerance: 52 × 2; rank: 52 × 14 × 2; first: 52 × 14 × 2; offset: 13903; shape: 13903 × 3 × 3 × 14.

The calls to `show` printed:

```text
[1.656905349514229927477091 +/- 2.70e-25]
```

## Proof

Comments that start with `-->` or `/->` are Lean's own output: what is new in the first goal and its hypotheses before the next tactic, apart from very long entries. In them, … is a subterm that hasn't changed since that goal or hypothesis was last shown.

```lean
/-! # Part A. The grand-canonical ensemble, the Mecke identity, and the local inequalities. -/
noncomputable section
namespace HS
open Finset

section bm
variable {α β : Type*} [MeasurableSpace α] [MeasurableSpace β] {f g : α → ℝ}

/-- Bounded and measurable. -/
def BM (f : α → ℝ) : Prop := Measurable f ∧ ∃ C, ∀ x, |f x| ≤ C
def BM2 (f : α → β → ℝ) : Prop := BM fun p : α × β => f p.1 p.2

lemma BM.const (c : ℝ) : BM fun _ : α => c := ⟨measurable_const, _, fun _ => le_rfl⟩
lemma BM.add (hf : BM f) (hg : BM g) : BM fun x => f x + g x := …  -- left out, as it's much like another proof
lemma BM.mul (hf : BM f) (hg : BM g) : BM fun x => f x * g x := …  -- left out, as it's much like another proof
lemma BM.neg (hf : BM f) : BM fun x => -f x := by simpa using (BM.const (-1)).mul hf
lemma BM.sub (hf : BM f) (hg : BM g) : BM fun x => f x - g x := by
  simpa [sub_eq_add_neg] using hf.add hg.neg
lemma BM.sum {ι : Type*} {s : Finset ι} {f : ι → α → ℝ} (h : ∀ i, BM fun x => f i x) :
    BM fun x => ∑ i ∈ s, f i x := …  -- left out, as it's much like another proof
lemma BM.prod {ι : Type*} {s : Finset ι} {f : ι → α → ℝ} (h : ∀ i, BM fun x => f i x) :
    BM fun x => ∏ i ∈ s, f i x := …  -- left out, as it's much like another proof
lemma BM.comp (hf : BM f) {u : β → α} (hu : Measurable u) : BM fun x => f (u x) := by
  obtain ⟨a, C, h⟩ := hf; exact ⟨a.comp hu, C, fun x => h _⟩
lemma BM2.comp {γ : Type*} [MeasurableSpace γ] {f : α → β → ℝ} (hf : BM2 f) {u : γ → α} {v : γ → β}
    (hu : Measurable u) (hv : Measurable v) : BM fun x => f (u x) (v x) :=
  BM.comp hf (hu.prodMk hv)
lemma BM.integrable (hf : BM f) {μ : Measure α} [IsFiniteMeasure μ] : Integrable f μ := by
  obtain ⟨a, C, h⟩ := hf
  exact Integrable.of_bound a.aestronglyMeasurable C (ae_of_all _ h)
lemma BM.integral {f : α → β → ℝ} {μ : Measure β} [IsFiniteMeasure μ]
    (hf : BM fun p : α × β => f p.1 p.2) : BM fun x => ∫ y, f x y ∂μ := by
  obtain ⟨a, C, h⟩ := hf
  --> a : Measurable fun p => f p.1 p.2;  C : ℝ;  h : ∀ (x : α × β), |(fun p => f p.1 p.2) x| ≤ C
  exact ⟨(a.stronglyMeasurable.integral_prod_right' (ν := μ)).measurable, C * μ.real Set.univ,
    fun x => norm_integral_le_of_norm_le_const (f := f x) (ae_of_all _ fun y => h (x, y))⟩
lemma BM.swap {f : α → β → ℝ} {ν : Measure α} {μ : Measure β} [IsFiniteMeasure μ] [IsFiniteMeasure ν]
    (hf : BM fun p : α × β => f p.1 p.2) : ∫ x, ∫ y, f x y ∂μ ∂ν = ∫ y, ∫ x, f x y ∂ν ∂μ :=
  integral_integral_swap hf.integrable

/-- The Boltzmann factor of a pair. -/
def ee (x y : Space) : ℝ := if ‖y - x‖ < 1 then 0 else 1
lemma ee_comm (x y : Space) : ee x y = ee y x := by simp [ee, norm_sub_rev]
lemma ee_cases (x y : Space) : ee x y = 0 ∨ ee x y = 1 := by unfold ee; /-> ⊢ (if ‖y - x‖ < 1 then 0 else 1) = 0 ∨ (if ‖y - x‖ < 1 then 0 else 1) = 1 -/ split_ifs <;> simp
lemma BM.e {u v : α → Space} (hu : Measurable u) (hv : Measurable v) : BM fun x => ee (u x) (v x) :=
  ⟨Measurable.ite (measurableSet_lt (by fun_prop) measurable_const) measurable_const measurable_const,
    1, fun x => by rcases ee_cases (u x) (v x) with h | h <;> simp [h]⟩

abbrev Conf (n : ℕ) := Fin n → Space
abbrev Obs := (n : ℕ) → Conf n → ℝ
def hard {n : ℕ} (x : Conf n) : ℝ := if ∀ i j, i ≠ j → 1 ≤ ‖x i - x j‖ then 1 else 0
lemma hard_meas (n : ℕ) : MeasurableSet {x : Conf n | ∀ i j, i ≠ j → 1 ≤ ‖x i - x j‖} := by
  simp only [Set.ofPred_forall]
  --> ⊢ MeasurableSet (⋂ i, ⋂ i_1, ⋂ (_ : i ≠ i_1), {x | 1 ≤ ‖x i - x i_1‖})
  exact .iInter fun i => .iInter fun j => .iInter fun _ => measurableSet_le measurable_const (by fun_prop)
lemma BM.h {n : ℕ} {u : α → Conf n} (hu : Measurable u) : BM fun x => hard (u x) :=
  BM.comp (f := hard) ⟨Measurable.ite (hard_meas n) measurable_const measurable_const, 1,
    fun x => by unfold hard; split_ifs <;> simp⟩ hu
end bm

open Lean Elab Tactic in
elab "bm_hyp" : tactic => withMainContext do
  for d in ← getLCtx do
    if d.isImplementationDetail then continue
    let t := (← instantiateMVars d.type).consumeMData
    let h ← Term.exprToSyntax d.toExpr
    let h ← if t.isForall then `($h _) else pure h
    let t := t.getForallBody.consumeMData
    let s ← saveState
    try
      if t.isAppOf ``BM then
        withoutRecover <| evalTactic (← `(tactic| (with_reducible apply BM.comp $h) <;> fun_prop)); return
      if t.isAppOf ``BM2 then
        withoutRecover <| evalTactic (← `(tactic| (with_reducible apply BM2.comp $h) <;> fun_prop)); return
    catch _ => s.restore
  throwError "no hypothesis applies"

macro "bm" : tactic => `(tactic| focus ((try beta_reduce); repeat' first
  | with_reducible exact BM.const _
  | with_reducible apply BM.add
  | with_reducible apply BM.sub
  | with_reducible apply BM.mul
  | with_reducible apply BM.neg
  | with_reducible apply BM.sum
  | with_reducible apply BM.prod
  | with_reducible apply BM.integral
  | with_reducible apply BM.integrable
  | with_reducible intro _
  | unfold BM2
  | (with_reducible apply BM.e) <;> fun_prop
  | (with_reducible apply BM.h) <;> fun_prop
  | bm_hyp))

/-- An activity measure in which at most `M` spheres fit. -/
structure Gas where
  ν : Measure Space
  M : ℕ
  fin : IsFiniteMeasure ν
  cap : ∀ᵐ x : Conf (M + 1) ∂Measure.pi fun _ => ν, hard x = 0
attribute [instance] Gas.fin

variable (S : Gas)

/-- The unnormalised grand-canonical expectation. -/
def Ex (F : Obs) : ℝ :=
  ∑ n ∈ range (S.M + 1), (n.factorial : ℝ)⁻¹ * ∫ x : Conf n, hard x * F n x ∂Measure.pi fun _ => S.ν

/-- The sum over particles of a function of that particle and the others. -/
def DD (G : Space → Obs) : Obs
  | 0, _ => 0
  | n + 1, x => ∑ i, G (x i) n (fun j => x (i.succAbove j))

lemma BM.dd {G : Space → Obs} (hG : ∀ n, BM2 fun y x => G y n x) (n : ℕ) : BM fun x => DD G n x := by
  cases n with
  --> ⊢ BM fun x => DD G 0 x
  | zero => exact BM.const _
  --> ⊢ BM fun x => DD G (n + 1) x
  | succ n => exact BM.sum fun i => (hG n).comp (by fun_prop) (by fun_prop)

lemma Ex_add {F G : Obs} (hF : ∀ n, BM (F n)) (hG : ∀ n, BM (G n)) :
    Ex S (fun n x => F n x + G n x) = Ex S F + Ex S G := by
  simp only [Ex, ← sum_add_distrib, mul_add]
  --> ⊢ (∑ x ∈ range (S.M + 1), (↑x.factorial)⁻¹ * ∫ (x_1 : Conf x), hard x_1 * F x x_1 + hard x_1 * G x x_1 ∂Measure.pi fun x => S.ν) = ∑ x ∈ range (S.M + 1), (((↑x.factorial)⁻¹ * ∫ (x_1 : Conf x), hard x_1 * F x x_1 ∂Measure.pi fun x => S.ν) + (↑x.factorial)⁻¹ * ∫ (x_1 : Conf x), hard x_1 * G x x_1 ∂Measure.pi fun x => S.ν)
  refine sum_congr rfl fun n _ => ?_
  --> n : ℕ;  x✝ : n ∈ range (S.M + 1)
  --> ⊢ ((↑n.factorial)⁻¹ * ∫ (x : Conf n), hard x * F n x + hard x * G n x ∂Measure.pi fun x => S.ν) = ((↑n.factorial)⁻¹ * ∫ (x : Conf n), hard x * F n x ∂Measure.pi fun x => S.ν) + (↑n.factorial)⁻¹ * ∫ (x : Conf n), hard x * G n x ∂Measure.pi fun x => S.ν
  rw [integral_add (by bm) (by bm), mul_add]

lemma Ex_mul (c : ℝ) (F : Obs) : Ex S (fun n x => c * F n x) = c * Ex S F := by
  simp only [Ex, mul_left_comm _ c, integral_const_mul, mul_sum]

lemma Ex_nonneg {F : Obs} (h : ∀ n x, 0 ≤ F n x) : 0 ≤ Ex S F :=
  sum_nonneg fun n _ => mul_nonneg (by positivity) (integral_nonneg fun x =>
    mul_nonneg (by unfold hard; split_ifs <;> simp) (h n x))

lemma Ex_int {G : Space → Obs} (hG : ∀ n, BM2 fun y x => G y n x) :
    Ex S (fun n x => ∫ y, G y n x ∂S.ν) = ∫ y, Ex S (G y) ∂S.ν := by
  unfold Ex
  --> ⊢ (∑ n ∈ range (S.M + 1), (↑n.factorial)⁻¹ * ∫ (x : Conf n), hard x * (fun n x => ∫ (y : Space), G y n x ∂S.ν) n x ∂Measure.pi fun x => S.ν) = ∫ (y : Space), ∑ n ∈ range (S.M + 1), (↑n.factorial)⁻¹ * ∫ (x : Conf n), hard x * G y n x ∂Measure.pi fun x => S.ν ∂S.ν
  rw [integral_finsetSum _ (by bm)]
  --> ⊢ … = ∑ i ∈ range (S.M + 1), ∫ (a : Space), (↑i.factorial)⁻¹ * ∫ (x : Conf i), hard x * G a i x ∂Measure.pi fun x => S.ν ∂S.ν
  refine sum_congr rfl fun n _ => ?_
  --> n : ℕ;  x✝ : n ∈ range (S.M + 1)
  --> ⊢ ((↑n.factorial)⁻¹ * …) = ∫ (a : Space), (↑n.factorial)⁻¹ * ∫ (x : Conf n), hard x * G a n x ∂Measure.pi fun x => S.ν ∂S.ν
  rw [integral_const_mul, BM.swap (by bm)]
  --> ⊢ … = (↑n.factorial)⁻¹ * ∫ (y : Fin n → Space), ∫ (x : Space), hard y * G x n y ∂S.ν ∂Measure.pi fun x => S.ν
  simp only [integral_const_mul]

lemma hard_succ {n : ℕ} (x : Conf (n + 1)) (i : Fin (n + 1)) :
    hard x = hard (fun j => x (i.succAbove j)) * ∏ j, ee (x i) (x (i.succAbove j)) := by
  have : ∀ a b, ee a b = if 1 ≤ ‖b - a‖ then 1 else 0 := fun a b => by
    --> a b : Space  ⊢ ee a b = if 1 ≤ ‖b - a‖ then 1 else 0
    unfold ee; /-> ⊢ (if ‖b - a‖ < 1 then 0 else 1) = if 1 ≤ ‖b - a‖ then 1 else 0 -/ split_ifs <;> linarith
  simp only [this, prod_boole, hard, ite_zero_mul_ite_zero, mul_one]
  --> ⊢ (if ∀ (i j : Fin (n + 1)), i ≠ j → 1 ≤ ‖x i - x j‖ then 1 else 0) = if (∀ (i_1 j : Fin n), i_1 ≠ j → 1 ≤ ‖x (i.succAbove i_1) - x (i.succAbove j)‖) ∧ ∀ i_1 ∈ univ, 1 ≤ ‖x (i.succAbove i_1) - x i‖ then 1 else 0
  refine if_congr ?_ rfl rfl
  --> ⊢ (∀ (i j : Fin (n + 1)), i ≠ j → 1 ≤ ‖x i - x j‖) ↔ …
  simp only [Fin.forall_iff_succAbove i, norm_sub_rev (x i)]
  --> ⊢ (((i ≠ i → 1 ≤ ‖x i - x i‖) ∧ ∀ (i_1 : Fin n), i ≠ i.succAbove i_1 → 1 ≤ ‖x (i.succAbove i_1) - x i‖) ∧ ∀ (i_1 : Fin n), (i.succAbove i_1 ≠ i → 1 ≤ ‖x (i.succAbove i_1) - x i‖) ∧ ∀ (i_2 : Fin n), i.succAbove i_1 ≠ i.succAbove i_2 → 1 ≤ ‖x (i.succAbove i_1) - x (i.succAbove i_2)‖) ↔ …
  simp [forall_and]
  --> ⊢ ((∀ (i_1 : Fin n), 1 ≤ ‖x (i.succAbove i_1) - x i‖) ∧ ∀ (x_1 i_1 : Fin n), ¬x_1 = i_1 → 1 ≤ ‖x (i.succAbove x_1) - x (i.succAbove i_1)‖) ↔ (∀ (x_1 i_1 : Fin n), ¬x_1 = i_1 → 1 ≤ ‖x (i.succAbove x_1) - x (i.succAbove i_1)‖) ∧ ∀ (x_1 : Fin n), 1 ≤ ‖x (i.succAbove x_1) - x i‖
  tauto

lemma mecke {G : Space → Obs} (hG : ∀ n, BM2 fun y x => G y n x) :
    Ex S (DD G) = ∫ y, Ex S (fun n x => (∏ j, ee y (x j)) * G y n x) ∂S.ν := by
  rw [← Ex_int S (by bm)]
  --> ⊢ Ex S (DD G) = Ex S fun n x => ∫ (y : Space), (∏ j, ee y (x j)) * G y n x ∂S.ν
  have h0 : ∫ x : Conf (S.M + 1), hard x * DD G _ x ∂(Measure.pi fun _ => S.ν) = 0 :=
    integral_eq_zero_of_ae (S.cap.mono fun x h => by simp [h])
  --> h0 : (∫ (x : Conf (S.M + 1)), hard x * DD G (S.M + 1) x ∂Measure.pi fun x => S.ν) = 0
  have : Ex S (DD G) = ∑ n ∈ range (S.M + 1 + 1),
      (n.factorial : ℝ)⁻¹ * ∫ x : Conf n, hard x * DD G n x ∂Measure.pi fun _ => S.ν := by
    rw [sum_range_succ, h0]; /-> ⊢ Ex S (DD G) = (∑ x ∈ range (S.M + 1), (↑x.factorial)⁻¹ * ∫ (x_1 : Conf x), hard x_1 * DD G x x_1 ∂Measure.pi fun x => S.ν) + (↑(S.M + 1).factorial)⁻¹ * 0 -/ simp [Ex]
  --> this : Ex S (DD G) = ∑ n ∈ range (S.M + 1 + 1), (↑n.factorial)⁻¹ * ∫ (x : Conf n), hard x * DD G n x ∂Measure.pi fun x => S.ν
  rw [this, sum_range_succ']
  --> ⊢ ((∑ k ∈ range (S.M + 1), (↑(k + 1).factorial)⁻¹ * ∫ (x : Conf (k + 1)), hard x * DD G (k + 1) x ∂Measure.pi fun x => S.ν) + (↑(Nat.factorial 0))⁻¹ * ∫ (x : Conf 0), hard x * DD G 0 x ∂Measure.pi fun x => S.ν) = …
  simp only [DD, mul_zero, integral_zero, add_zero, Ex, mul_sum]
  --> ⊢ (∑ x ∈ range (S.M + 1), (↑(x + 1).factorial)⁻¹ * ∫ (x_1 : Conf (x + 1)), ∑ i, hard x_1 * G (x_1 i) x fun j => x_1 (i.succAbove j) ∂Measure.pi fun x => S.ν) = ∑ x ∈ range (S.M + 1), (↑x.factorial)⁻¹ * ∫ (x_1 : Conf x), hard x_1 * ∫ (y : Space), (∏ j, ee y (x_1 j)) * G y x x_1 ∂S.ν ∂Measure.pi fun x => S.ν
  refine sum_congr rfl fun n _ => ?_
  --> n : ℕ;  x✝ : n ∈ range (S.M + 1)
  --> ⊢ ((↑(n + 1).factorial)⁻¹ * ∫ (x : Conf (n + 1)), ∑ i, hard x * G (x i) n fun j => x (i.succAbove j) ∂Measure.pi fun x => S.ν) = (↑n.factorial)⁻¹ * ∫ (x : Conf n), hard x * ∫ (y : Space), (∏ j, ee y (x j)) * G y n x ∂S.ν ∂Measure.pi fun x => S.ν
  rw [integral_finsetSum _ (by bm)]
  --> ⊢ ((↑(n + 1).factorial)⁻¹ * ∑ i, ∫ (a : Fin (n + 1) → Space), hard a * G (a i) n fun j => a (i.succAbove j) ∂Measure.pi fun x => S.ν) = …
  have key : ∀ i : Fin (n + 1), ∫ x : Conf (n + 1), hard x * G (x i) n (fun j => x (i.succAbove j))
      ∂(Measure.pi fun _ => S.ν) =
      ∫ x : Conf n, hard x * ∫ y, (∏ j, ee y (x j)) * G y n x ∂S.ν ∂Measure.pi fun _ => S.ν := by
    intro i
    --> i : Fin (n + 1)
    simp only [← integral_const_mul]
    --> ⊢ … = ∫ (x : Conf n), ∫ (a : Space), hard x * ((∏ j, ee a (x j)) * G a n x) ∂S.ν ∂Measure.pi fun x => S.ν
    rw [← integral_prod_symm (fun p : Space × Conf n => hard p.2 * ((∏ j, ee p.1 (p.2 j)) * G p.1 n p.2)) (by bm),
      ← (measurePreserving_piFinSuccAbove (fun _ => S.ν) i).integral_comp']
    --> ⊢ … = ∫ (x : Fin (n + 1) → Space), hard ((MeasurableEquiv.piFinSuccAbove (fun x => Space) i) x).2 * ((∏ j, ee ((MeasurableEquiv.piFinSuccAbove (fun x => Space) i) x).1 (((MeasurableEquiv.piFinSuccAbove (fun x => Space) i) x).2 j)) * G ((MeasurableEquiv.piFinSuccAbove (fun x => Space) i) x).1 n ((MeasurableEquiv.piFinSuccAbove (fun x => Space) i) x).2) ∂Measure.pi fun x => S.ν
    congr 1; ext x
    --> x : Conf (n + 1)  ⊢ (hard x * …) = …
    rw [hard_succ x i, mul_assoc]; /-> ⊢ (hard fun j => x (i.succAbove j)) * ((∏ j, ee (x i) (x (i.succAbove j))) * …) = … -/ rfl
  --> key : ∀ (i : Fin (n + 1)), (∫ (x : Conf (n + 1)), hard x * G (x i) n fun j => x (i.succAbove j) ∂Measure.pi fun x => S.ν) = ∫ (x : Conf n), hard x * ∫ (y : Space), (∏ j, ee y (x j)) * G y n x ∂S.ν ∂Measure.pi fun x => S.ν
  simp only [key, sum_const, card_univ, Fintype.card_fin, nsmul_eq_mul, Nat.factorial_succ]
  --> ⊢ (↑((n + 1) * n.factorial))⁻¹ * (↑(n + 1) * …) = (↑n.factorial)⁻¹ * ∫ (x : Conf n), hard x * ∫ (y : Space), (∏ j, ee y (x j)) * G y n x ∂S.ν ∂Measure.pi fun x => S.ν
  push_cast; /-> ⊢ ((↑n + 1) * ↑n.factorial)⁻¹ * ((↑n + 1) * …) = … -/ field_simp

def ZZ (α : Space → ℝ) : ℝ := Ex S fun _ x => ∏ j, α (x j)

lemma BM.zz {γ : Type*} [MeasurableSpace γ] {α : γ → Space → ℝ} (h : BM2 α) : BM fun t => ZZ S (α t) := by
  unfold ZZ Ex; /-> ⊢ BM fun t => ∑ n ∈ range (S.M + 1), (↑n.factorial)⁻¹ * ∫ (x : Conf n), hard x * (fun x x_1 => ∏ j, α t (x_1 j)) n x ∂Measure.pi fun x => S.ν -/ bm

macro "bz" : tactic => `(tactic| focus (bm <;> ((with_reducible apply BM.zz); bm)))

/-- A field that is linear in the particles and in the free volume. -/
def lin (c : ℝ) (a b : Space → ℝ) : Obs := fun _ x => c + ∑ i, a (x i) + ∫ y, b y * ∏ j, ee y (x j) ∂S.ν

def N1 (α g : Space → ℝ) : Obs := DD fun y _ x => g y * ∏ j, α (x j)
def N2 (α g : Space → ℝ) : Obs := DD fun y n x => g y * N1 α g n x

variable {α a b g : Space → ℝ}

lemma BM.n1 (hα : BM α) (hg : BM g) (n : ℕ) : BM (N1 α g n) := BM.dd (by bm) n
lemma BM.l (c : ℝ) (ha : BM a) (hb : BM b) (n : ℕ) : BM (lin S c a b n) := by unfold lin; /-> ⊢ BM fun x => c + ∑ i, a (x i) + ∫ (y : Space), b y * ∏ j, ee y (x j) ∂S.ν -/ bm

lemma Ex_N1 (hα : BM α) (hg : BM g) : Ex S (N1 α g) = ∫ y, g y * ZZ S (fun u => α u * ee y u) ∂S.ν := by
  rw [N1, mecke S (by bm)]
  --> ⊢ ∫ (y : Space), Ex S fun n x => (∏ j, ee y (x j)) * (g y * ∏ j, α (x j)) ∂S.ν = …
  simp only [ZZ, ← Ex_mul, prod_mul_distrib]
  --> ⊢ … = ∫ (y : Space), Ex S fun n x => g y * ((∏ x_1, α (x x_1)) * ∏ x_1, ee y (x x_1)) ∂S.ν
  congr 1; ext y; congr 1; ext n x; /-> y : Space;  n : ℕ;  x : Conf n  ⊢ (∏ j, ee y (x j)) * (g y * ∏ j, α (x j)) = g y * ((∏ x_1, α (x x_1)) * ∏ x_1, ee y (x x_1)) -/ ring

lemma N1_self (α a : Space → ℝ) (n : ℕ) (x : Conf n) :
    N1 α (fun y => α y * a y) n x = (∏ j, α (x j)) * ∑ i, a (x i) := by
  cases n with
  --> x : Conf 0  ⊢ N1 α (fun y => α y * a y) 0 x = (∏ j, α (x j)) * ∑ i, a (x i)
  | zero => simp [N1, DD]
  | succ n =>
    --> x : Conf (n + 1)  ⊢ N1 α (fun y => α y * a y) (n + 1) x = (∏ j, α (x j)) * ∑ i, a (x i)
    simp only [N1, DD, mul_sum]
    --> ⊢ ∑ x_1, α (x x_1) * a (x x_1) * ∏ x_2, α (x (x_1.succAbove x_2)) = ∑ i, (∏ j, α (x j)) * a (x i)
    refine sum_congr rfl fun i _ => ?_
    --> i : Fin (n + 1);  x✝ : i ∈ univ
    --> ⊢ α (x i) * a (x i) * ∏ x_1, α (x (i.succAbove x_1)) = (∏ j, α (x j)) * a (x i)
    rw [Fin.prod_univ_succAbove _ i]; /-> ⊢ α (x i) * a (x i) * ∏ x_1, α (x (i.succAbove x_1)) = (α (x i) * ∏ i_1, α (x (i.succAbove i_1))) * a (x i) -/ ring

lemma Ex_lin (c : ℝ) (hα : BM α) (ha : BM a) (hb : BM b) :
    Ex S (fun n x => (∏ j, α (x j)) * lin S c a b n x) =
      c * ZZ S α + ∫ y, (α y * a y + b y) * ZZ S (fun u => α u * ee y u) ∂S.ν := by
  have : ∀ n x, (∏ j, α (x j)) * lin S c a b n x = c * ∏ j, α (x j) + N1 α (fun y => α y * a y) n x +
      ∫ y, b y * ∏ j, (α (x j) * ee y (x j)) ∂S.ν := by
    intro n x
    --> n : ℕ;  x : Conf n
    simp only [N1_self, lin, prod_mul_distrib, mul_left_comm (b _), integral_const_mul]; /-> ⊢ (∏ j, α (x j)) * (c + ∑ i, a (x i) + ∫ (y : Space), b y * ∏ j, ee y (x j) ∂S.ν) = c * ∏ j, α (x j) + (∏ j, α (x j)) * ∑ i, a (x i) + (∏ j, α (x j)) * ∫ (a : Space), b a * ∏ x_1, ee a (x x_1) ∂S.ν -/ ring
  have h1 := hα.n1 (hα.mul ha)
  --> h1 : ∀ (n : ℕ), BM (N1 α (fun x => α x * a x) n)
  simp only [this, add_mul]
  --> ⊢ (Ex S fun n x => c * ∏ j, α (x j) + N1 α (fun y => α y * a y) n x + ∫ (y : Space), b y * ∏ j, α (x j) * ee y (x j) ∂S.ν) = c * ZZ S α + ∫ (y : Space), (α y * a y * ZZ S fun u => α u * ee y u) + b y * ZZ S fun u => α u * ee y u ∂S.ν
  rw [Ex_add S (by bm) (by bm), Ex_add S (by bm) h1, Ex_N1 S hα (by bm), Ex_int S (by bm),
    integral_add (by bz) (by bz)]
  --> ⊢ (Ex S fun n x => c * ∏ j, α (x j)) + ∫ (y : Space), α y * a y * ZZ S fun u => α u * ee y u ∂S.ν + ∫ (y : Space), Ex S fun n x => b y * ∏ j, α (x j) * ee y (x j) ∂S.ν = c * ZZ S α + (∫ (a_1 : Space), α a_1 * a a_1 * ZZ S fun u => α u * ee a_1 u ∂S.ν + ∫ (a : Space), b a * ZZ S fun u => α u * ee a u ∂S.ν)
  simp only [Ex_mul, ZZ, add_assoc]

/-- Zero-, one- and two-body kernels. -/
abbrev Ker := ℝ × (Space → ℝ) × (Space → Space → ℝ)

def Mo (α : Space → ℝ) (k : Ker) : ℝ :=
  k.1 * ZZ S α + ∫ y, (k.2.1 y * ZZ S (fun u => α u * ee y u) +
    ∫ v, k.2.2 y v * ZZ S (fun u => α u * ee y u * ee v u) ∂S.ν) ∂S.ν

def Nice (k : Ker) : Prop := BM k.2.1 ∧ BM2 k.2.2
lemma Nice.add {k p : Ker} (hk : Nice k) (hp : Nice p) : Nice (k + p) := ⟨hk.1.add hp.1, BM.add hk.2 hp.2⟩
lemma Nice.smul {k : Ker} (hk : Nice k) (c : ℝ) : Nice (c • k) := ⟨(BM.const c).mul hk.1, (BM.const c).mul hk.2⟩

lemma Mo_add (hα : BM α) {k p : Ker} (hk : Nice k) (hp : Nice p) : Mo S α (k + p) = Mo S α k + Mo S α p := by
  obtain ⟨k0, k1, k2⟩ := k; obtain ⟨p0, p1, p2⟩ := p
  --> k0 : ℝ;  k1 : Space → ℝ;  k2 : Space → Space → ℝ;  hk : Nice (k0, k1, k2);  p0 : ℝ;  p1 : Space → ℝ
  --> p2 : Space → Space → ℝ;  hp : Nice (p0, p1, p2)
  --> ⊢ Mo S α ((k0, k1, k2) + (p0, p1, p2)) = Mo S α (k0, k1, k2) + Mo S α (p0, p1, p2)
  obtain ⟨h1, h2⟩ := hk; obtain ⟨h3, h4⟩ := hp
  --> h1 : BM (k0, k1, k2).2.1;  h2 : BM2 (k0, k1, k2).2.2;  h3 : BM (p0, p1, p2).2.1
  --> h4 : BM2 (p0, p1, p2).2.2
  dsimp only at h1 h2 h3 h4
  --> h1 : BM k1;  h2 : BM2 k2;  h3 : BM p1;  h4 : BM2 p2
  simp only [Mo, Prod.mk_add_mk, Pi.add_apply, add_mul]
  rw [add_add_add_comm, ← integral_add (by bz) (by bz)]
  congr 2; ext y
  --> y : Space
  --> ⊢ ((k1 y * ZZ S fun u => α u * ee y u) + p1 y * ZZ S fun u => α u * ee y u) + ∫ (v : Space), (k2 y v * ZZ S fun u => α u * ee y u * ee v u) + p2 y v * ZZ S fun u => α u * ee y u * ee v u ∂S.ν = (k1 y * ZZ S fun u => α u * ee y u) + ∫ (v : Space), k2 y v * ZZ S fun u => α u * ee y u * ee v u ∂S.ν + ((p1 y * ZZ S fun u => α u * ee y u) + ∫ (v : Space), p2 y v * ZZ S fun u => α u * ee y u * ee v u ∂S.ν)
  rw [integral_add (by bz) (by bz)]; /-> ⊢ … + (∫ (a : Space), k2 y a * ZZ S fun u => α u * ee y u * ee a u ∂S.ν + ∫ (a : Space), p2 y a * ZZ S fun u => α u * ee y u * ee a u ∂S.ν) = … -/ ring

lemma Mo_smul (c : ℝ) (k : Ker) : Mo S α (c • k) = c * Mo S α k := by
  simp only [Mo, Prod.smul_fst, Prod.smul_snd, Pi.smul_apply, smul_eq_mul, mul_assoc c, integral_const_mul, ← mul_add]

/-- The expectation of `F` is that of the kernels `k`. -/
def Rep (α : Space → ℝ) (F : Obs) (k : Ker) : Prop := BM α ∧ (∀ n, BM (F n)) ∧ Nice k ∧ Ex S F = Mo S α k

variable {S}
lemma Rep.add {F G : Obs} {k p : Ker} (h : Rep S α F k) (h' : Rep S α G p) :
    Rep S α (fun n x => F n x + G n x) (k + p) :=
  ⟨h.1, fun n => (h.2.1 n).add (h'.2.1 n), h.2.2.1.add h'.2.2.1, by
    --> ⊢ (Ex S fun n x => F n x + G n x) = Mo S α (k + p)
    rw [Ex_add S h.2.1 h'.2.1, Mo_add S h.1 h.2.2.1 h'.2.2.1, h.2.2.2, h'.2.2.2]⟩
lemma Rep.smul {F : Obs} {k : Ker} (h : Rep S α F k) (c : ℝ) : Rep S α (fun n x => c * F n x) (c • k) :=
  ⟨h.1, fun n => (BM.const c).mul (h.2.1 n), h.2.2.1.smul c, by rw [Ex_mul, Mo_smul, h.2.2.2]⟩
lemma Rep.congr {F G : Obs} {k p : Ker} (h : Rep S α F k) (h1 : ∀ n x, G n x = F n x) (h2 : p = k) :
    Rep S α G p := by
  obtain rfl : G = F := by ext; /-> x✝¹ : ℕ;  x✝ : Conf x✝¹  ⊢ G x✝¹ x✝ = F x✝¹ x✝ -/ apply h1
  rwa [h2]
variable (S)

lemma rep_lin (c : ℝ) (hα : BM α) (ha : BM a) (hb : BM b) :
    Rep S α (fun n x => (∏ j, α (x j)) * lin S c a b n x) (c, fun y => α y * a y + b y, fun _ _ => 0) := by
  have := BM.l S c ha hb
  --> this : ∀ (n : ℕ), BM (lin S c a b n)
  exact ⟨hα, by bm, ⟨by dsimp only; bm, BM.const _⟩, by simp [Ex_lin S c hα ha hb, Mo]⟩

lemma rep_N1 (hα : BM α) (hg : BM g) : Rep S α (N1 α g) (0, g, fun _ _ => 0) :=
  ⟨hα, hα.n1 hg, ⟨hg, BM.const _⟩, by simp [Ex_N1 S hα hg, Mo]⟩

lemma rep_one (hα : BM α) : Rep S α (fun _ x => ∏ j, α (x j)) (1, fun _ => 0, fun _ _ => 0) :=
  ⟨hα, by bm, ⟨BM.const _, BM.const _⟩, by simp [ZZ, Mo]⟩

lemma rep_N1_lin (c : ℝ) (hα : BM α) (ha : BM a) (hb : BM b) (hg : BM g) :
    Rep S α (fun n x => N1 α g n x * lin S c a b n x)
      (0, fun y => g y * (c + a y), fun y v => g y * (ee y v * (α v * a v + b v))) := by
  refine ⟨hα, fun n => (hα.n1 hg n).mul (BM.l S c ha hb n), ⟨by dsimp only; bm, by dsimp only; bm⟩, ?_⟩
  --> ⊢ (Ex S fun n x => N1 α g n x * lin S c a b n x) = Mo S α …
  have : (fun n x => N1 α g n x * lin S c a b n x) =
      DD fun y n x => g y * (∏ j, α (x j)) * lin S (c + a y) a (fun v => b v * ee y v) n x := by
    ext n x
    --> n : ℕ;  x : Conf n  ⊢ N1 α g n x * lin S c a b n x = DD (fun y n x => …) n x
    cases n with
    --> x : Conf 0  ⊢ N1 α g 0 x * lin S c a b 0 x = DD … 0 x
    | zero => simp [N1, DD]
    | succ n =>
      --> x : Conf (n + 1)  ⊢ N1 α g (n + 1) x * lin S c a b (n + 1) x = DD … (n + 1) x
      simp only [N1, DD, sum_mul]
      --> ⊢ ∑ i, (g (x i) * ∏ x_1, α (x (i.succAbove x_1))) * lin S c a b (n + 1) x = ∑ x_1, (g (x x_1) * ∏ x_2, α (x (x_1.succAbove x_2))) * lin S (c + a (x x_1)) a (fun v => b v * ee (x x_1) v) n fun j => x (x_1.succAbove j)
      refine sum_congr rfl fun i _ => ?_
      --> i : Fin (n + 1);  x✝ : i ∈ univ
      --> ⊢ … = (g (x i) * ∏ x_1, α (x (i.succAbove x_1))) * lin S (c + a (x i)) a (fun v => b v * ee (x i) v) n fun j => x (i.succAbove j)
      simp only [lin, Fin.prod_univ_succAbove _ i, Fin.sum_univ_succAbove _ i, ee_comm (x i), mul_assoc, add_assoc]
  rw [this, mecke S (by unfold lin; /-> ⊢ ∀ (n : ℕ), BM2 fun y x => (g y * ∏ j, α (x j)) * (c + a y + ∑ i, a (x i) + ∫ (y_1 : Space), (fun v => b v * ee y v) y_1 * ∏ j, ee y_1 (x j) ∂S.ν) -/ bm)]
  --> ⊢ ∫ (y : Space), Ex S fun n x => (∏ j, ee y (x j)) * ((g y * ∏ j, α (x j)) * lin S (c + a y) a (fun v => b v * ee y v) n x) ∂S.ν = …
  simp only [Mo, zero_mul, zero_add]
  --> ⊢ … = ∫ (y : Space), (g y * (c + a y) * ZZ S fun u => α u * ee y u) + ∫ (v : Space), g y * (ee y v * (α v * a v + b v)) * ZZ S fun u => α u * ee y u * ee v u ∂S.ν ∂S.ν
  congr 1; ext y
  --> y : Space
  --> ⊢ (Ex S fun n x => (∏ j, ee y (x j)) * ((g y * ∏ j, α (x j)) * lin S (c + a y) a (fun v => b v * ee y v) n x)) = (g y * (c + a y) * ZZ S fun u => α u * ee y u) + ∫ (v : Space), g y * (ee y v * (α v * a v + b v)) * ZZ S fun u => α u * ee y u * ee v u ∂S.ν
  have h := Ex_lin S (c + a y) (α := fun u => α u * ee y u) (b := fun v => b v * ee y v) (by bm) ha (by bm)
  --> h : (Ex S fun n x => (∏ j, α (x j) * ee y (x j)) * lin S (c + a y) a (fun v => b v * ee y v) n x) = ((c + a y) * ZZ S fun u => α u * ee y u) + ∫ (y_1 : Space), (α y_1 * ee y y_1 * a y_1 + b y_1 * ee y y_1) * ZZ S fun u => α u * ee y u * ee y_1 u ∂S.ν
  have e : ∀ v, ee y v * (α v * a v + b v) = α v * ee y v * a v + b v * ee y v := fun v => by ring
  simp only [mul_assoc (g y), integral_const_mul, e]
  --> ⊢ (Ex S fun n x => (∏ j, ee y (x j)) * (g y * ((∏ j, α (x j)) * …))) = g y * ((c + a y) * ZZ S fun u => α u * ee y u) + g y * ∫ (a_1 : Space), (α a_1 * ee y a_1 * a a_1 + b a_1 * ee y a_1) * ZZ S fun u => α u * ee y u * ee a_1 u ∂S.ν
  rw [← mul_add, ← h, ← Ex_mul]
  --> ⊢ … = Ex S fun n x => g y * ((∏ j, α (x j) * ee y (x j)) * lin S (c + a y) a (fun v => b v * ee y v) n x)
  congr 1; ext n x; rw [prod_mul_distrib]; /-> n : ℕ;  x : Conf n  ⊢ … = g y * (((∏ x_1, α (x x_1)) * ∏ x_1, ee y (x x_1)) * …) -/ ring

lemma rep_W_lin (c : ℝ) (hα : BM α) (ha : BM a) (hb : BM b) :
    Rep S α (fun n x => (∫ y, b y * ∏ j, ee y (x j) ∂S.ν) * ((∏ j, α (x j)) * lin S c a b n x))
      (0, fun y => b y * c, fun y v => b y * (α v * ee y v * a v + b v)) := by
  have hl := BM.l S c ha hb
  --> hl : ∀ (n : ℕ), BM (lin S c a b n)
  refine ⟨hα, by bm, ⟨by dsimp only; bm, by dsimp only; bm⟩, ?_⟩
  --> ⊢ (Ex S fun n x => …) = Mo S α …
  simp only [← integral_mul_const]
  --> ⊢ (Ex S fun n x => ∫ (a_1 : Space), (b a_1 * ∏ j, ee a_1 (x j)) * ((∏ j, α (x j)) * lin S c a b n x) ∂S.ν) = …
  rw [Ex_int S (by bm)]
  --> ⊢ ∫ (y : Space), Ex S fun n x => (b y * ∏ j, ee y (x j)) * ((∏ j, α (x j)) * lin S c a b n x) ∂S.ν = …
  simp only [Mo, zero_mul, zero_add]
  --> ⊢ … = ∫ (y : Space), (b y * c * ZZ S fun u => α u * ee y u) + ∫ (v : Space), b y * (α v * ee y v * a v + b v) * ZZ S fun u => α u * ee y u * ee v u ∂S.ν ∂S.ν
  congr 1; ext y
  --> y : Space
  --> ⊢ (Ex S fun n x => (b y * ∏ j, ee y (x j)) * ((∏ j, α (x j)) * lin S c a b n x)) = (b y * c * ZZ S fun u => α u * ee y u) + ∫ (v : Space), b y * (α v * ee y v * a v + b v) * ZZ S fun u => α u * ee y u * ee v u ∂S.ν
  have h := Ex_lin S c (α := fun u => α u * ee y u) (by bm) ha hb
  --> h : (Ex S fun n x => (∏ j, α (x j) * ee y (x j)) * lin S c a b n x) = (c * ZZ S fun u => α u * ee y u) + ∫ (y_1 : Space), (α y_1 * ee y y_1 * a y_1 + b y_1) * ZZ S fun u => α u * ee y u * ee y_1 u ∂S.ν
  simp only [mul_assoc (b y), integral_const_mul]
  --> ⊢ (Ex S fun n x => b y * ((∏ j, ee y (x j)) * ((∏ j, α (x j)) * lin S c a b n x))) = b y * (c * ZZ S fun u => α u * ee y u) + b y * ∫ (a_1 : Space), (α a_1 * ee y a_1 * a a_1 + b a_1) * ZZ S fun u => α u * ee y u * ee a_1 u ∂S.ν
  rw [← mul_add, ← h, ← Ex_mul]
  --> ⊢ … = Ex S fun n x => b y * ((∏ j, α (x j) * ee y (x j)) * lin S c a b n x)
  congr 1; ext n x; rw [prod_mul_distrib]; /-> n : ℕ;  x : Conf n  ⊢ … = b y * (((∏ x_1, α (x x_1)) * ∏ x_1, ee y (x x_1)) * lin S c a b n x) -/ ring

lemma rep_N2 (hα : BM α) (hg : BM g) : Rep S α (N2 α g) (0, fun _ => 0, fun y v => g y * (g v * ee y v)) := by
  have h1 := hα.n1 hg
  --> h1 : ∀ (n : ℕ), BM (N1 α g n)
  refine ⟨hα, BM.dd (by bm), ⟨BM.const _, by dsimp only; bm⟩, ?_⟩
  --> ⊢ Ex S (N2 α g) = Mo S α (0, fun x => 0, fun y v => g y * (g v * ee y v))
  rw [N2, mecke S (by bm)]
  --> ⊢ ∫ (y : Space), Ex S fun n x => (∏ j, ee y (x j)) * (g y * N1 α g n x) ∂S.ν = …
  simp only [Mo, zero_mul, zero_add]
  --> ⊢ … = ∫ (y : Space), ∫ (v : Space), g y * (g v * ee y v) * ZZ S fun u => α u * ee y u * ee v u ∂S.ν ∂S.ν
  congr 1; ext y
  --> y : Space
  --> ⊢ (Ex S fun n x => (∏ j, ee y (x j)) * (g y * N1 α g n x)) = ∫ (v : Space), g y * (g v * ee y v) * ZZ S fun u => α u * ee y u * ee v u ∂S.ν
  simp only [mul_assoc (g y), integral_const_mul]
  --> ⊢ … = g y * ∫ (a : Space), g a * ee y a * ZZ S fun u => α u * ee y u * ee a u ∂S.ν
  rw [← Ex_N1 S (α := fun u => α u * ee y u) (by bm) (by bm), ← Ex_mul]
  --> ⊢ … = Ex S fun n x => g y * N1 (fun u => α u * ee y u) (fun a => g a * ee y a) n x
  congr 1; ext n x
  --> n : ℕ;  x : Conf n
  --> ⊢ (∏ j, ee y (x j)) * (g y * N1 α g n x) = g y * N1 (fun u => α u * ee y u) (fun a => g a * ee y a) n x
  cases n with
  --> x : Conf 0
  --> ⊢ (∏ j, ee y (x j)) * (g y * N1 α g 0 x) = g y * N1 (fun u => α u * ee y u) (fun a => g a * ee y a) 0 x
  | zero => simp [N1, DD]
  | succ n =>
    --> x : Conf (n + 1)
    --> ⊢ (∏ j, ee y (x j)) * (g y * N1 α g (n + 1) x) = g y * N1 (fun u => α u * ee y u) (fun a => g a * ee y a) (n + 1) x
    simp only [N1, DD, mul_sum]
    --> ⊢ ∑ i, (∏ j, ee y (x j)) * (g y * (g (x i) * ∏ x_1, α (x (i.succAbove x_1)))) = ∑ i, g y * (g (x i) * ee y (x i) * ∏ x_1, α (x (i.succAbove x_1)) * ee y (x (i.succAbove x_1)))
    refine sum_congr rfl fun i _ => ?_
    --> i : Fin (n + 1);  x✝ : i ∈ univ
    --> ⊢ (∏ j, ee y (x j)) * (g y * (g (x i) * ∏ x_1, α (x (i.succAbove x_1)))) = g y * (g (x i) * ee y (x i) * ∏ x_1, α (x (i.succAbove x_1)) * ee y (x (i.succAbove x_1)))
    rw [Fin.prod_univ_succAbove _ i, prod_mul_distrib]; /-> ⊢ (ee y (x i) * ∏ i_1, ee y (x (i.succAbove i_1))) * … = g y * (g (x i) * ee y (x i) * ((∏ x_1, α (x (i.succAbove x_1))) * ∏ x_1, ee y (x (i.succAbove x_1)))) -/ ring

def sqK (α : Space → ℝ) (c : ℝ) (a b : Space → ℝ) : Ker :=
  (c * c, fun y => 2 * c * (α y * a y + b y) + α y * a y * a y,
    fun y v => ee y v * ((α y * a y + b y) * (α v * a v + b v)) + (1 - ee y v) * (b y * b v))

lemma rep_sq (c : ℝ) (hα : BM α) (ha : BM a) (hb : BM b) :
    Rep S α (fun n x => (∏ j, α (x j)) * lin S c a b n x ^ 2) (sqK α c a b) := by
  refine ((((rep_lin S c hα ha hb).smul c).add (rep_N1_lin S c hα ha hb (hα.mul ha))).add
    (rep_W_lin S c hα ha hb)).congr (fun n x => ?_) ?_
  --> n : ℕ;  x : Conf n
  --> ⊢ … = c * ((∏ j, α (x j)) * lin S c a b n x) + N1 α (fun x => α x * a x) n x * lin S c a b n x + (∫ (y : Space), b y * ∏ j, ee y (x j) ∂S.ν) * ((∏ j, α (x j)) * lin S c a b n x)
  · simp only [N1_self, lin]; /-> ⊢ (∏ j, α (x j)) * (c + ∑ i, a (x i) + ∫ (y : Space), b y * ∏ j, ee y (x j) ∂S.ν) ^ 2 = c * ((∏ j, α (x j)) * (c + ∑ i, a (x i) + ∫ (y : Space), b y * ∏ j, ee y (x j) ∂S.ν)) + ((∏ j, α (x j)) * ∑ i, a (x i)) * (c + ∑ i, a (x i) + ∫ (y : Space), b y * ∏ j, ee y (x j) ∂S.ν) + … * ((∏ j, α (x j)) * (c + ∑ i, a (x i) + ∫ (y : Space), b y * ∏ j, ee y (x j) ∂S.ν)) -/ ring
  --> ⊢ sqK α c a b = c • (c, fun y => α y * a y + b y, fun x x_1 => 0) + (0, fun y => α y * a y * (c + a y), fun y v => α y * a y * (ee y v * (α v * a v + b v))) + (0, fun y => b y * c, fun y v => b y * (α v * ee y v * a v + b v))
  · ext <;> simp [sqK] <;> ring

/-- The empty, singly and doubly occupied indicators as functions of the occupation number. -/
lemma count0 (h : ∀ y, α y = 0 ∨ α y = 1) (n : ℕ) (x : Conf n) :
    (∃ m : ℕ, ∑ i, (1 - α (x i)) = m) ∧ ∏ j, α (x j) = if ∑ i, (1 - α (x i)) = 0 then 1 else 0 := by
  induction n with
  --> x : Conf 0
  | zero => exact ⟨⟨0, by simp⟩, by simp⟩
  | succ n ih =>
    --> ih : ∀ (x : Conf n), (∃ m, ∑ i, (1 - α (x i)) = ↑m) ∧ ∏ j, α (x j) = if ∑ i, (1 - α (x i)) = 0 then 1 else 0
    --> x : Conf (n + 1)
    obtain ⟨⟨m, h1⟩, h2⟩ := ih fun j => x j.succ
    --> h2 : ∏ j, α (x j.succ) = if ∑ i, (1 - α (x i.succ)) = 0 then 1 else 0;  m : ℕ
    --> h1 : ∑ i, (1 - α (x i.succ)) = ↑m
    rw [Fin.sum_univ_succ, Fin.prod_univ_succ, h2, h1]
    --> ⊢ (∃ m_1, 1 - α (x 0) + ↑m = ↑m_1) ∧ (α (x 0) * if ↑m = 0 then 1 else 0) = if 1 - α (x 0) + ↑m = 0 then 1 else 0
    rcases h (x 0) with e | e <;> rw [e]
    --> e : α (x 0) = 0
    --> ⊢ (∃ m_1, 1 - 0 + ↑m = ↑m_1) ∧ (0 * if ↑m = 0 then 1 else 0) = if 1 - 0 + ↑m = 0 then 1 else 0
    · exact ⟨⟨1 + m, by simp⟩, by rw [zero_mul, if_neg (by norm_num; /-> ⊢ ¬1 + ↑m = 0 -/ positivity)]⟩
    --> e : α (x 0) = 1
    --> ⊢ (∃ m_1, 1 - 1 + ↑m = ↑m_1) ∧ (1 * if ↑m = 0 then 1 else 0) = if 1 - 1 + ↑m = 0 then 1 else 0
    · exact ⟨⟨m, by simp⟩, by simp⟩

lemma count_succ (h : ∀ y, α y = 0 ∨ α y = 1) (k : ℝ) (n : ℕ) (x : Conf n) :
    DD (fun y _ x => (1 - α y) * if ∑ i, (1 - α (x i)) = k then 1 else 0) n x =
      (k + 1) * if ∑ i, (1 - α (x i)) = k + 1 then 1 else 0 := by
  have : ∀ s : ℝ, (k + 1) * (if s = k + 1 then 1 else 0) = s * if s = k + 1 then 1 else 0 := by
    intro s; /-> s : ℝ -/ split_ifs with e <;> simp [e]
  rw [this, sum_mul]
  --> ⊢ … = ∑ i, (1 - α (x i)) * …
  cases n with
  --> x : Conf 0
  --> ⊢ DD (fun y x x_1 => (1 - α y) * if ∑ i, (1 - α (x_1 i)) = k then 1 else 0) 0 x = ∑ i, (1 - α (x i)) * if ∑ i, (1 - α (x i)) = k + 1 then 1 else 0
  | zero => simp [DD]
  | succ n =>
    --> x : Conf (n + 1)  ⊢ DD … (n + 1) x = …
    refine sum_congr rfl fun i _ => ?_
    --> i : Fin (n + 1);  x✝ : i ∈ univ  ⊢ (… (x i) n fun j => x (i.succAbove j)) = …
    rw [Fin.sum_univ_succAbove _ i]
    --> ⊢ … = (1 - α (x i)) * if 1 - α (x i) + ∑ i_1, (1 - α (x (i.succAbove i_1))) = k + 1 then 1 else 0
    rcases h (x i) with e | e <;> simp only [e, sub_self, zero_mul, sub_zero, add_comm (1 : ℝ), add_left_inj]

lemma count1 (h : ∀ y, α y = 0 ∨ α y = 1) (n : ℕ) (x : Conf n) :
    N1 α (fun y => 1 - α y) n x = if ∑ i, (1 - α (x i)) = 1 then 1 else 0 := by
  simp only [N1, fun n x => (count0 h n x).2, count_succ h, zero_add, one_mul]

lemma count2 (h : ∀ y, α y = 0 ∨ α y = 1) (n : ℕ) (x : Conf n) :
    N2 α (fun y => 1 - α y) n x = 2 * if ∑ i, (1 - α (x i)) = 2 then 1 else 0 := by
  simp only [N2, count1 h, count_succ h, one_add_one_eq_two]

def shift (x : Space) (k : Ker) : Ker := (k.1, fun y => k.2.1 (y - x), fun y v => k.2.2 (y - x) (v - x))

/-- A local inequality: `k` is seen from an arbitrary point, and `p` from the centre of a cavity. -/
def Valid (K : Ker × Ker) : Prop := Nice K.1 ∧ Nice K.2 ∧ ∀ (S : Gas) x,
  0 ≤ Mo S (fun _ => 1) (shift x K.1) ∧ 0 ≤ Mo S (fun _ => 1) (shift x K.1) + Mo S (ee x) (shift x K.2)

lemma Nice.shift {k : Ker} (h : Nice k) (x : Space) : Nice (shift x k) :=
  ⟨h.1.comp (by fun_prop), h.2.comp (by fun_prop) (by fun_prop)⟩
lemma bm_ee (x : Space) : BM (ee x) := BM.e measurable_const measurable_id
lemma ee_sub (x y v : Space) : ee (y - x) (v - x) = ee y v := by simp [ee]
lemma ee_zero (x y : Space) : ee 0 (y - x) = ee x y := by simp [ee]
lemma ee_nonneg (x y : Space) : 0 ≤ ee x y := by rcases ee_cases x y with h | h <;> simp [h]
lemma ee_le (x y : Space) : ee x y ≤ 1 := by rcases ee_cases x y with h | h <;> simp [h]

lemma Valid.add {K P : Ker × Ker} (h : Valid K) (h' : Valid P) : Valid (K + P) := by
  refine ⟨h.1.add h'.1, h.2.1.add h'.2.1, fun S x => ?_⟩
  --> S : Gas;  x : Space
  --> ⊢ 0 ≤ Mo S (fun x => 1) (shift x (K + P).1) ∧ 0 ≤ Mo S (fun x => 1) (shift x (K + P).1) + Mo S (ee x) (shift x (K + P).2)
  have e : ∀ k p, shift x (k + p) = shift x k + shift x p := fun _ _ => rfl
  rw [Prod.fst_add, Prod.snd_add, e, e, Mo_add S (BM.const 1) (h.1.shift x) (h'.1.shift x),
    Mo_add S (bm_ee x) (h.2.1.shift x) (h'.2.1.shift x)]
  --> ⊢ 0 ≤ Mo S (fun x => 1) (shift x K.1) + Mo S (fun x => 1) (shift x P.1) ∧ 0 ≤ Mo S (fun x => 1) (shift x K.1) + Mo S (fun x => 1) (shift x P.1) + (Mo S (ee x) (shift x K.2) + Mo S (ee x) (shift x P.2))
  have := h.2.2 S x; have := h'.2.2 S x
  --> this✝ : 0 ≤ Mo S (fun x => 1) (shift x K.1) ∧ 0 ≤ Mo S (fun x => 1) (shift x K.1) + Mo S (ee x) (shift x K.2)
  --> this : 0 ≤ Mo S (fun x => 1) (shift x P.1) ∧ 0 ≤ Mo S (fun x => 1) (shift x P.1) + Mo S (ee x) (shift x P.2)
  constructor <;> linarith
lemma Valid.smul {K : Ker × Ker} (h : Valid K) {c : ℝ} (hc : 0 ≤ c) : Valid (c • K) := by
  refine ⟨h.1.smul c, h.2.1.smul c, fun S x => ?_⟩
  --> S : Gas;  x : Space
  --> ⊢ 0 ≤ Mo S (fun x => 1) (shift x (c • K).1) ∧ 0 ≤ Mo S (fun x => 1) (shift x (c • K).1) + Mo S (ee x) (shift x (c • K).2)
  have e : ∀ k, shift x (c • k) = c • shift x k := fun _ => rfl
  rw [Prod.smul_fst, Prod.smul_snd, e, e, Mo_smul, Mo_smul, ← mul_add]
  --> ⊢ 0 ≤ c * Mo S (fun x => 1) (shift x K.1) ∧ 0 ≤ c * (Mo S (fun x => 1) (shift x K.1) + Mo S (ee x) (shift x K.2))
  exact ⟨mul_nonneg hc (h.2.2 S x).1, mul_nonneg hc (h.2.2 S x).2⟩
lemma Valid.zero : Valid 0 :=
  ⟨⟨BM.const _, BM.const _⟩, ⟨BM.const _, BM.const _⟩, fun S x => by simp [Mo, shift]⟩
lemma Valid.sum {ι : Type*} {s : Finset ι} {K : ι → Ker × Ker} (h : ∀ i ∈ s, Valid (K i)) :
    Valid (∑ i ∈ s, K i) := Finset.sum_induction _ Valid (fun _ _ => Valid.add) Valid.zero h
lemma Valid.congr {K P : Ker × Ker} (h : Valid K) (e : P = K) : Valid P := e ▸ h

lemma valid_of {K : Ker × Ker} (h : ∀ S x, ∃ F G, Rep S (fun _ => 1) F (shift x K.1) ∧
    Rep S (ee x) G (shift x K.2) ∧ ∀ n X, 0 ≤ F n X ∧ 0 ≤ F n X + G n X) : Valid K := by
  have S0 : Gas := ⟨0, 0, inferInstance, by
    --> ⊢ ∀ᵐ (x : Conf (0 + 1)) ∂Measure.pi fun x => 0, hard x = 0
    have : (Measure.pi fun _ : Fin (0 + 1) => (0 : Measure Space)) = 0 := by
      rw [← Measure.measure_univ_eq_zero, Measure.pi_univ]; /-> ⊢ ∏ i, 0 Set.univ = 0 -/ simp
    --> this : (Measure.pi fun x => 0) = 0
    simp [this]⟩
  obtain ⟨F, G, h1, h2, -⟩ := h S0 0
  --> F G : Obs;  h1 : Rep S0 (fun x => 1) F (shift 0 K.1);  h2 : Rep S0 (ee 0) G (shift 0 K.2)
  refine ⟨by simpa [shift] using h1.2.2.1, by simpa [shift] using h2.2.2.1, fun S x => ?_⟩
  --> S : Gas;  x : Space
  --> ⊢ 0 ≤ Mo S (fun x => 1) (shift x K.1) ∧ 0 ≤ Mo S (fun x => 1) (shift x K.1) + Mo S (ee x) (shift x K.2)
  obtain ⟨F, G, h1, h2, h3⟩ := h S x
  --> h1✝ : Rep S0 (fun x => 1) F✝ (shift 0 K.1);  h2✝ : Rep S0 (ee 0) G✝ (shift 0 K.2)
  --> h1 : Rep S (fun x => 1) F (shift x K.1);  h2 : Rep S (ee x) G (shift x K.2)
  --> h3 : ∀ (n : ℕ) (X : Conf n), 0 ≤ F n X ∧ 0 ≤ F n X + G n X
  rw [← h1.2.2.2, ← h2.2.2.2, ← Ex_add S h1.2.1 h2.2.1]
  --> ⊢ 0 ≤ Ex S F ∧ 0 ≤ Ex S fun n x => F n x + G n x
  exact ⟨Ex_nonneg S fun n X => (h3 n X).1, Ex_nonneg S fun n X => (h3 n X).2⟩

/-- A square, where the unit ball is empty. -/
lemma valid_empty (c : ℝ) (ha : BM a) (hb : BM b) : Valid (0, sqK (ee 0) c a b) := by
  refine valid_of fun S x => ⟨_, _, ((rep_one S (BM.const 1)).smul 0).congr (fun _ _ => rfl) ?_,
    (rep_sq S c (bm_ee x) (a := fun y => a (y - x)) (b := fun y => b (y - x)) (by bm) (by bm)).congr
      (fun _ _ => rfl) ?_, fun n X => ?_⟩
  --> S : Gas;  x : Space  ⊢ shift x (0, sqK (ee 0) c a b).1 = 0 • (1, fun x => 0, fun x x_1 => 0)
  · ext <;> simp [shift]
  --> S : Gas;  x : Space
  --> ⊢ shift x (0, sqK (ee 0) c a b).2 = sqK (ee x) c (fun y => a (y - x)) fun y => b (y - x)
  · simp only [shift, sqK, ee_sub, ee_zero]
  --> S : Gas;  x : Space;  n : ℕ;  X : Conf n
  --> ⊢ 0 ≤ 0 * ∏ j, 1 ∧ 0 ≤ 0 * ∏ j, 1 + (∏ j, ee x (X j)) * lin S c (fun y => a (y - x)) (fun y => b (y - x)) n X ^ 2
  · have : 0 ≤ ∏ j, ee x (X j) := prod_nonneg fun _ _ => ee_nonneg _ _
    simp only [zero_mul]; /-> ⊢ 0 ≤ 0 ∧ 0 ≤ 0 + (∏ j, ee x (X j)) * lin S c (fun y => a (y - x)) (fun y => b (y - x)) n X ^ 2 -/ constructor <;> positivity

def markK (α : Space → ℝ) (c : ℝ) (a b g : Space → ℝ) : Ker :=
  (0, fun y => (1 - α y) * g y * (g y - 2 * (c + a y)),
    fun y v => -2 * ((1 - α y) * g y) * (ee y v * (α v * a v + b v)))

/-- A square, where the unit ball is occupied, with an extra term `g` if it holds just one centre. -/
lemma valid_occupied (c : ℝ) (ha : BM a) (hb : BM b) (hg : BM g) :
    Valid (sqK (fun _ => 1) c a b, markK (ee 0) c a b g - sqK (ee 0) c a b) := by
  refine valid_of fun S x => ?_
  --> S : Gas;  x : Space
  --> ⊢ ∃ F G, Rep S (fun x => 1) F (shift x ….1) ∧ Rep S (ee x) G (shift x (sqK (fun x => 1) c a b, markK (ee 0) c a b g - sqK (ee 0) c a b).2) ∧ ∀ (n : ℕ) (X : Conf n), 0 ≤ F n X ∧ 0 ≤ F n X + G n X
  have ha' : BM fun y => a (y - x) := by bm
  have hb' : BM fun y => b (y - x) := by bm
  refine ⟨_, _, (rep_sq S c (BM.const 1) ha' hb').congr (fun _ _ => rfl) ?_,
    ((((rep_sq S c (bm_ee x) ha' hb').smul (-1)).add
      ((rep_N1_lin S c (bm_ee x) ha' hb' (g := fun y => (1 - ee x y) * g (y - x)) (by bm)).smul (-2))).add
      (rep_N1 S (bm_ee x) (g := fun y => (1 - ee x y) * g (y - x) * g (y - x)) (by bm))).congr
      (fun _ _ => rfl) ?_, fun n X => ?_⟩
  --> ⊢ shift x … = sqK (fun x => 1) c (fun y => a (y - x)) fun y => b (y - x)
  · simp only [shift, sqK, ee_sub]
  --> ⊢ shift x … = (-1 • sqK (ee x) c (fun y => a (y - x)) fun y => b (y - x)) + -2 • (0, fun y => (1 - ee x y) * g (y - x) * (c + a (y - x)), fun y v => (1 - ee x y) * g (y - x) * (ee y v * (ee x v * a (v - x) + b (v - x)))) + (0, fun y => (1 - ee x y) * g (y - x) * g (y - x), fun x x_1 => 0)
  · ext <;> simp [shift, sqK, markK, ee_sub, ee_zero] <;> ring
  --> n : ℕ;  X : Conf n
  --> ⊢ 0 ≤ (∏ j, 1) * lin S c (fun y => a (y - x)) (fun y => b (y - x)) n X ^ 2 ∧ 0 ≤ (∏ j, 1) * lin S c (fun y => a (y - x)) (fun y => b (y - x)) n X ^ 2 + (-1 * ((∏ j, ee x (X j)) * lin S c (fun y => a (y - x)) (fun y => b (y - x)) n X ^ 2) + -2 * (N1 (ee x) (fun y => (1 - ee x y) * g (y - x)) n X * lin S c (fun y => a (y - x)) (fun y => b (y - x)) n X) + N1 (ee x) (fun y => (1 - ee x y) * g (y - x) * g (y - x)) n X)
  · simp only [prod_const_one, one_mul]
    --> ⊢ 0 ≤ … ∧ 0 ≤ … + …
    generalize lin S c _ _ n X = F
    --> F : ℝ  ⊢ 0 ≤ F ^ 2 ∧ 0 ≤ F ^ 2 + (-1 * ((∏ j, ee x (X j)) * F ^ 2) + -2 * (… * F) + …)
    refine ⟨sq_nonneg _, ?_⟩
    --> ⊢ 0 ≤ F ^ 2 + (-1 * ((∏ j, ee x (X j)) * F ^ 2) + -2 * (N1 (ee x) (fun y => (1 - ee x y) * g (y - x)) n X * F) + N1 (ee x) (fun y => (1 - ee x y) * g (y - x) * g (y - x)) n X)
    have h1 : ∏ j, ee x (X j) + N1 (ee x) (fun y => 1 - ee x y) n X ≤ 1 := by
      rw [(count0 (ee_cases x) n X).2, count1 (ee_cases x)]; /-> ⊢ ((if ∑ i, (1 - ee x (X i)) = 0 then 1 else 0) + if ∑ i, (1 - ee x (X i)) = 1 then 1 else 0) ≤ 1 -/ split_ifs <;> linarith
    have h2 : 2 * F * N1 (ee x) (fun y => (1 - ee x y) * g (y - x)) n X ≤
        F ^ 2 * N1 (ee x) (fun y => 1 - ee x y) n X + N1 (ee x) (fun y => (1 - ee x y) * g (y - x) * g (y - x)) n X := by
      cases n with
      --> X : Conf 0;  h1 : ∏ j, ee x (X j) + N1 (ee x) (fun y => 1 - ee x y) 0 X ≤ 1
      --> ⊢ 2 * F * N1 (ee x) (fun y => (1 - ee x y) * g (y - x)) 0 X ≤ F ^ 2 * N1 (ee x) (fun y => 1 - ee x y) 0 X + N1 (ee x) … 0 X
      | zero => simp [N1, DD]
      | succ n =>
        --> X : Conf (n + 1);  h1 : ∏ j, ee x (X j) + N1 (ee x) (fun y => 1 - ee x y) (n + 1) X ≤ 1
        --> ⊢ 2 * F * N1 (ee x) (fun y => (1 - ee x y) * g (y - x)) (n + 1) X ≤ F ^ 2 * N1 (ee x) (fun y => 1 - ee x y) (n + 1) X + N1 (ee x) … (n + 1) X
        simp only [N1, DD, mul_sum, ← sum_add_distrib]
        --> ⊢ ∑ i, 2 * F * ((1 - ee x (X i)) * g (X i - x) * ∏ x_1, ee x (X (i.succAbove x_1))) ≤ ∑ x_1, (F ^ 2 * ((1 - ee x (X x_1)) * ∏ x_2, ee x (X (x_1.succAbove x_2))) + (1 - ee x (X x_1)) * g (X x_1 - x) * g (X x_1 - x) * ∏ x_2, ee x (X (x_1.succAbove x_2)))
        refine sum_le_sum fun i _ => ?_
        --> i : Fin (n + 1);  x✝ : i ∈ univ
        --> ⊢ … ≤ F ^ 2 * ((1 - ee x (X i)) * ∏ x_1, ee x (X (i.succAbove x_1))) + (1 - ee x (X i)) * g (X i - x) * g (X i - x) * ∏ x_1, ee x (X (i.succAbove x_1))
        have h : 0 ≤ ∏ j, ee x (X (i.succAbove j)) := prod_nonneg fun _ _ => ee_nonneg _ _
        have := mul_nonneg (mul_nonneg h (sub_nonneg.2 (ee_le x (X i)))) (sq_nonneg (F - g (X i - x)))
        --> this : 0 ≤ (∏ j, ee x (X (i.succAbove j))) * (1 - ee x (X i)) * (F - g (X i - x)) ^ 2
        linarith
    have := mul_le_mul_of_nonneg_left h1 (sq_nonneg F)
    --> this : F ^ 2 * (∏ j, ee x (X j) + N1 (ee x) (fun y => 1 - ee x y) n X) ≤ F ^ 2 * 1
    linarith

def countK (u v w : ℝ) : Ker := (u, fun y => v * (1 - ee 0 y), fun y x => w * (1 - ee 0 y) * (1 - ee 0 x) * ee y x)

/-- The occupation number `n` is an integer, so `(n - k) (n - k - 1) ≥ 0` where `n ≥ 3`. -/
lemma valid_count (k : ℕ) :
    Valid (countK (k * (k + 1)) (-2 * k) 1, countK (-(k * (k + 1))) (k * (1 - k)) ((k - 1) * (2 - k) / 2)) := by
  refine valid_of fun S x => ?_
  --> S : Gas;  x : Space
  --> ⊢ ∃ F G, Rep S (fun x => 1) F (shift x ….1) ∧ Rep S (ee x) G (shift x (countK (↑k * (↑k + 1)) (-2 * ↑k) 1, countK (-(↑k * (↑k + 1))) (↑k * (1 - ↑k)) ((↑k - 1) * (2 - ↑k) / 2)).2) ∧ ∀ (n : ℕ) (X : Conf n), 0 ≤ F n X ∧ 0 ≤ F n X + G n X
  have hf : BM fun y => 1 - ee x y := by bm
  refine ⟨_, _, ((rep_sq S (-k - 1 / 2) (BM.const 1) hf (BM.const 0)).add
      ((rep_one S (BM.const 1)).smul (-1 / 4))).congr (fun _ _ => rfl) ?_,
    ((((rep_one S (bm_ee x)).smul (-(k * (k + 1)))).add ((rep_N1 S (bm_ee x) hf).smul (k * (1 - k)))).add
      ((rep_N2 S (bm_ee x) hf).smul ((k - 1) * (2 - k) / 2))).congr (fun _ _ => rfl) ?_, fun n X => ?_⟩
  --> ⊢ shift x … = (sqK (fun x => 1) (-↑k - 1 / 2) (fun y => 1 - ee x y) fun x => 0) + (-1 / 4) • (1, fun x => 0, fun x x_1 => 0)
  · ext y <;> simp [shift, sqK, countK, ee_sub, ee_zero]
    --> ⊢ ↑k * (↑k + 1) = (-↑k - 2⁻¹) * (-↑k - 2⁻¹) + -1 / 4
    · ring
    --> y : Space  ⊢ -(2 * ↑k * (1 - ee x y)) = 2 * (-↑k - 2⁻¹) * (1 - ee x y) + (1 - ee x y) * (1 - ee x y)
    · rcases ee_cases x y with h | h <;> rw [h] <;> ring
    --> y : Space  ⊢ (1 - ee x y) * (1 - ee x x✝) * ee y x✝ = ee y x✝ * ((1 - ee x y) * (1 - ee x x✝))
    · ring
  --> ⊢ shift x … = -(↑k * (↑k + 1)) • (1, fun x => 0, fun x x_1 => 0) + (↑k * (1 - ↑k)) • (0, fun y => 1 - ee x y, fun x x_1 => 0) + ((↑k - 1) * (2 - ↑k) / 2) • (0, fun x => 0, fun y v => (1 - ee x y) * ((1 - ee x v) * ee y v))
  · ext <;> simp only [shift, countK, ee_sub, ee_zero, Prod.smul_mk, Prod.mk_add_mk, Pi.add_apply, Pi.smul_apply, smul_eq_mul] <;> ring
  --> n : ℕ;  X : Conf n
  --> ⊢ 0 ≤ (∏ j, 1) * lin S (-↑k - 1 / 2) (fun y => 1 - ee x y) (fun x => 0) n X ^ 2 + -1 / 4 * ∏ j, 1 ∧ 0 ≤ (∏ j, 1) * lin S (-↑k - 1 / 2) (fun y => 1 - ee x y) (fun x => 0) n X ^ 2 + -1 / 4 * ∏ j, 1 + (-(↑k * (↑k + 1)) * ∏ j, ee x (X j) + ↑k * (1 - ↑k) * N1 (ee x) (fun y => 1 - ee x y) n X + (↑k - 1) * (2 - ↑k) / 2 * N2 (ee x) (fun y => 1 - ee x y) n X)
  · obtain ⟨⟨m, h1⟩, h2⟩ := count0 (ee_cases x) n X
    --> h2 : ∏ j, ee x (X j) = if ∑ i, (1 - ee x (X i)) = 0 then 1 else 0;  m : ℕ
    --> h1 : ∑ i, (1 - ee x (X i)) = ↑m
    simp only [prod_const_one, lin, zero_mul, integral_zero, h2, count1 (ee_cases x), count2 (ee_cases x), h1]
    --> ⊢ 0 ≤ 1 * (-↑k - 1 / 2 + ↑m + 0) ^ 2 + -1 / 4 * 1 ∧ 0 ≤ 1 * (-↑k - 1 / 2 + ↑m + 0) ^ 2 + -1 / 4 * 1 + (((-(↑k * (↑k + 1)) * if ↑m = 0 then 1 else 0) + ↑k * (1 - ↑k) * if ↑m = 1 then 1 else 0) + (↑k - 1) * (2 - ↑k) / 2 * (2 * if ↑m = 2 then 1 else 0))
    have : 0 ≤ ((m : ℝ) - k) * (m - k - 1) := by
      rcases le_or_gt m k with h | h
      --> h : m ≤ k
      · have : (m : ℝ) ≤ k := by exact_mod_cast h
        nlinarith
      --> h : k < m
      · have : (k : ℝ) + 1 ≤ m := by exact_mod_cast h
        nlinarith
    generalize (m : ℝ) = t at *
    --> t : ℝ;  h1 : ∑ i, (1 - ee x (X i)) = t;  this : 0 ≤ (t - ↑k) * (t - ↑k - 1)
    --> ⊢ 0 ≤ 1 * (-↑k - 1 / 2 + t + 0) ^ 2 + -1 / 4 * 1 ∧ 0 ≤ 1 * (-↑k - 1 / 2 + t + 0) ^ 2 + -1 / 4 * 1 + (((-(↑k * (↑k + 1)) * if t = 0 then 1 else 0) + ↑k * (1 - ↑k) * if t = 1 then 1 else 0) + (↑k - 1) * (2 - ↑k) / 2 * (2 * if t = 2 then 1 else 0))
    refine ⟨by linarith, ?_⟩
    --> ⊢ 0 ≤ 1 * (-↑k - 1 / 2 + t + 0) ^ 2 + -1 / 4 * 1 + (((-(↑k * (↑k + 1)) * if t = 0 then 1 else 0) + ↑k * (1 - ↑k) * if t = 1 then 1 else 0) + (↑k - 1) * (2 - ↑k) / 2 * (2 * if t = 2 then 1 else 0))
    clear h1 h2
    split_ifs <;> first | linarith | (subst t; linarith)

end HS
end

/-! # Part B. From a local inequality to the density, the pressure and the free energy. -/
noncomputable section
namespace HS
open Finset

lemma ZZ_nonneg (S : Gas) {α : Space → ℝ} (h : ∀ y, 0 ≤ α y) : 0 ≤ ZZ S α :=
  Ex_nonneg S fun _ _ => prod_nonneg fun _ _ => h _

lemma ZZ_mono (S : Gas) (x y : Space) : ZZ S (fun u => ee x u * ee y u) ≤ ZZ S (ee x) := by
  have := Ex_nonneg S (F := fun n X => ∏ j, ee x (X j) + -1 * ∏ j, (ee x (X j) * ee y (X j))) fun n X => by
    --> n : ℕ;  X : Conf n  ⊢ 0 ≤ ∏ j, ee x (X j) + -1 * ∏ j, ee x (X j) * ee y (X j)
    have : ∏ j, (ee x (X j) * ee y (X j)) ≤ ∏ j, ee x (X j) :=
      prod_le_prod (fun _ _ => mul_nonneg (ee_nonneg _ _) (ee_nonneg _ _))
        fun _ _ => mul_le_of_le_one_right (ee_nonneg _ _) (ee_le _ _)
    linarith
  --> this : 0 ≤ Ex S fun n X => ∏ j, ee x (X j) + -1 * ∏ j, ee x (X j) * ee y (X j)
  rw [Ex_add S (by bm) (by bm), Ex_mul] at this
  --> this : 0 ≤ (Ex S fun n X => ∏ j, ee x (X j)) + -1 * Ex S fun n X => ∏ j, ee x (X j) * ee y (X j)
  unfold ZZ; /-> ⊢ (Ex S fun x_1 x_2 => ∏ j, (fun u => ee x u * ee y u) (x_2 j)) ≤ Ex S fun x_1 x_2 => ∏ j, ee x (x_2 j) -/ linarith

lemma three_body (ν : Measure Space) [IsFiniteMeasure ν] (f : Space × Space × Space → ℝ) (hf : BM f)
    (h : ∀ x y v, f (x, y, v) + f (x, v, y) + f (y, x, v) + f (y, v, x) + f (v, x, y) + f (v, y, x) ≤ 0) :
    ∫ x, ∫ y, ∫ v, f (x, y, v) ∂ν ∂ν ∂ν ≤ 0 := by
  let I : (Space → Space → Space → ℝ) → ℝ := fun g => ∫ x, ∫ y, ∫ v, g x y v ∂ν ∂ν ∂ν
  let B : (Space → Space → Space → ℝ) → Prop := fun g => BM fun p : Space × Space × Space => g p.1 p.2.1 p.2.2
  have cur : ∀ g, B g → ∃ f : Space × Space × Space → ℝ, BM f ∧ g = fun x y v => f (x, y, v) :=
    fun g hg => ⟨_, hg, rfl⟩
  have add : ∀ g k, B g → B k → I (fun x y v => g x y v + k x y v) = I g + I k := by
    intro g k hg hk
    --> g k : Space → Space → Space → ℝ;  hg : B g;  hk : B k
    obtain ⟨g, hg, rfl⟩ := cur g hg; obtain ⟨k, hk, rfl⟩ := cur k hk
    --> g : Space × Space × Space → ℝ;  hg✝ : BM g;  hg : B fun x y v => g (x, y, v)
    --> k : Space × Space × Space → ℝ;  hk✝ : BM k;  hk : B fun x y v => k (x, y, v)
    --> ⊢ (I fun x y v => (fun x y v => g (x, y, v)) x y v + (fun x y v => k (x, y, v)) x y v) = (I fun x y v => g (x, y, v)) + I fun x y v => k (x, y, v)
    simp only [I]
    --> ⊢ ∫ (x : Space), ∫ (y : Space), ∫ (v : Space), g (x, y, v) + k (x, y, v) ∂ν ∂ν ∂ν = ∫ (x : Space), ∫ (y : Space), ∫ (v : Space), g (x, y, v) ∂ν ∂ν ∂ν + ∫ (x : Space), ∫ (y : Space), ∫ (v : Space), k (x, y, v) ∂ν ∂ν ∂ν
    rw [← integral_add (by bm) (by bm)]; congr 1; ext x
    --> x : Space
    --> ⊢ ∫ (y : Space), ∫ (v : Space), g (x, y, v) + k (x, y, v) ∂ν ∂ν = ∫ (y : Space), ∫ (v : Space), g (x, y, v) ∂ν ∂ν + ∫ (y : Space), ∫ (v : Space), k (x, y, v) ∂ν ∂ν
    rw [← integral_add (by bm) (by bm)]; congr 1; ext y
    --> y : Space
    --> ⊢ ∫ (v : Space), g (x, y, v) + k (x, y, v) ∂ν = ∫ (v : Space), g (x, y, v) ∂ν + ∫ (v : Space), k (x, y, v) ∂ν
    rw [← integral_add (by bm) (by bm)]
  have s1 : ∀ g, B g → I g = I (fun x y v => g y x v) := by
    intro g hg; obtain ⟨g, hg, rfl⟩ := cur g hg
    --> g : Space × Space × Space → ℝ;  hg✝ : BM g;  hg : B fun x y v => g (x, y, v)
    --> ⊢ (I fun x y v => g (x, y, v)) = I fun x y v => (fun x y v => g (x, y, v)) y x v
    exact BM.swap (by bm)
  have s2 : ∀ g, B g → I g = I (fun x y v => g x v y) := by
    intro g hg; obtain ⟨g, hg, rfl⟩ := cur g hg
    --> g : Space × Space × Space → ℝ;  hg✝ : BM g;  hg : B fun x y v => g (x, y, v)
    --> ⊢ (I fun x y v => g (x, y, v)) = I fun x y v => (fun x y v => g (x, y, v)) x v y
    simp only [I]; congr 1; ext x
    --> x : Space
    --> ⊢ ∫ (y : Space), ∫ (v : Space), g (x, y, v) ∂ν ∂ν = ∫ (y : Space), ∫ (v : Space), g (x, v, y) ∂ν ∂ν
    exact BM.swap (by bm)
  have : I (fun x y v => f (x, y, v) + f (x, v, y) + f (y, x, v) + f (y, v, x) + f (v, x, y) + f (v, y, x)) ≤ 0 :=
    integral_nonpos fun x => integral_nonpos fun y => integral_nonpos fun v => h x y v
  rw [add, add, add, add, add] at this
  --> this : ((((((I fun x y v => f (x, y, v)) + I fun x y v => f (x, v, y)) + I fun x y v => f (y, x, v)) + I fun x y v => f (y, v, x)) + I fun x y v => f (v, x, y)) + I fun x y v => f (v, y, x)) ≤ 0
  · have a1 := s2 (fun x y v => f (x, y, v)) (by simp only [B]; /-> ⊢ BM fun p => f (p.1, p.2.1, p.2.2) -/ bm)
    --> a1 : (I fun x y v => f (x, y, v)) = I fun x y v => f (x, v, y)
    have a2 := s1 (fun x y v => f (x, y, v)) (by simp only [B]; bm)
    --> a2 : (I fun x y v => f (x, y, v)) = I fun x y v => f (y, x, v)
    have a3 := s1 (fun x y v => f (x, v, y)) (by simp only [B]; /-> ⊢ BM fun p => f (p.1, p.2.2, p.2.1) -/ bm)
    --> a3 : (I fun x y v => f (x, v, y)) = I fun x y v => f (y, v, x)
    have a4 := s2 (fun x y v => f (y, x, v)) (by simp only [B]; /-> ⊢ BM fun p => f (p.2.1, p.1, p.2.2) -/ bm)
    --> a4 : (I fun x y v => f (y, x, v)) = I fun x y v => f (v, x, y)
    have a5 := s2 (fun x y v => f (y, v, x)) (by simp only [B]; /-> ⊢ BM fun p => f (p.2.1, p.2.2, p.1) -/ bm)
    --> a5 : (I fun x y v => f (y, v, x)) = I fun x y v => f (v, y, x)
    show I (fun x y v => f (x, y, v)) ≤ 0
    linarith
  --> this : (((((I fun x y v => f (x, y, v) + f (x, v, y)) + I fun x y v => f (y, x, v)) + I fun x y v => f (y, v, x)) + I fun x y v => f (v, x, y)) + I fun x y v => f (v, y, x)) ≤ 0
  --> ⊢ B fun x y v => f (x, y, v)
  all_goals (simp only [B]; bm)

lemma integrate (S : Gas) (μ : Measure Space) [IsFiniteMeasure μ] (hμ : S.ν ≤ μ) {k0 p0 u δ : ℝ}
    {k1 p1 : Space → ℝ} {k2 p2 s : Space → Space → ℝ} (hV : Valid ((k0, k1, k2), (p0, p1, p2)))
    (h1 : ∀ᵐ y ∂S.ν, ∫ x, k1 (y - x) ∂μ = u)
    (h2 : ∀ᵐ y ∂S.ν, ∀ᵐ v ∂S.ν, ∫ x, k2 (y - x) (v - x) ∂μ + p1 (v - y) ≤ s y v)
    (hs : BM2 s) (hs0 : ∀ y v, 0 ≤ s y v) (hδ : ∀ y, ∫ v, s y v ∂S.ν ≤ δ)
    (h3 : ∀ x y v, p2 (y - x) (v - x) + p2 (v - x) (y - x) + p2 (x - y) (v - y) + p2 (v - y) (x - y) +
      p2 (x - v) (y - v) + p2 (y - v) (x - v) ≤ 0) :
    0 ≤ k0 * μ.real Set.univ * ZZ S (fun _ => 1) + (u + p0 + δ) * ∫ y, ZZ S (ee y) ∂S.ν := by
  obtain ⟨⟨b1, b2⟩, ⟨b3, b4⟩, hV⟩ := hV
  --> b1 : BM ((k0, k1, k2), p0, p1, p2).1.2.1;  b2 : BM2 ((k0, k1, k2), p0, p1, p2).1.2.2
  --> hV : ∀ (S : Gas) (x : Space), 0 ≤ Mo S (fun x => 1) (shift x ((k0, k1, k2), p0, p1, p2).1) ∧ 0 ≤ Mo S (fun x => 1) (shift x ((k0, k1, k2), p0, p1, p2).1) + Mo S (ee x) (shift x ((k0, k1, k2), p0, p1, p2).2)
  --> b3 : BM ((k0, k1, k2), p0, p1, p2).2.2.1;  b4 : BM2 ((k0, k1, k2), p0, p1, p2).2.2.2
  dsimp only at b1 b2 b3 b4
  --> b1 : BM k1;  b2 : BM2 k2;  b3 : BM p1;  b4 : BM2 p2
  replace hV := hV S
  --> hV : ∀ (x : Space), …
  simp only [Mo, shift, one_mul] at hV
  have w1 : BM fun y => ZZ S (ee y) := by bz
  have w2 : BM2 fun y v => ZZ S (fun u => ee y u * ee v u) := by bz
  have n1 : ∀ y, 0 ≤ ZZ S (ee y) := fun y => ZZ_nonneg S (ee_nonneg y)
  have n2 : ∀ y v, 0 ≤ ZZ S (fun u => ee y u * ee v u) :=
    fun y v => ZZ_nonneg S fun _ => mul_nonneg (ee_nonneg _ _) (ee_nonneg _ _)
  have A := integral_mono_measure hμ (ae_of_all _ fun x => (hV x).1) (by bz)
  --> A : ∫ (a : Space), (k0 * ZZ S fun x => 1) + ∫ (y : Space), (k1 (y - a) * ZZ S fun u => ee y u) + ∫ (v : Space), k2 (y - a) (v - a) * ZZ S fun u => ee y u * ee v u ∂S.ν ∂S.ν ∂S.ν ≤ ∫ (a : Space), (k0 * ZZ S fun x => 1) + ∫ (y : Space), (k1 (y - a) * ZZ S fun u => ee y u) + ∫ (v : Space), k2 (y - a) (v - a) * ZZ S fun u => ee y u * ee v u ∂S.ν ∂S.ν ∂μ
  have B := (show ∀ f : Space → ℝ, (∀ x, 0 ≤ f x) → 0 ≤ ∫ x, f x ∂S.ν from fun _ h => integral_nonneg h) _
    fun x => (hV x).2
  --> B : 0 ≤ ∫ (x : Space), (k0 * ZZ S fun x => 1) + ∫ (y : Space), (k1 (y - x) * ZZ S fun u => ee y u) + ∫ (v : Space), k2 (y - x) (v - x) * ZZ S fun u => ee y u * ee v u ∂S.ν ∂S.ν + (p0 * ZZ S (ee x) + ∫ (y : Space), (p1 (y - x) * ZZ S fun u => ee x u * ee y u) + ∫ (v : Space), p2 (y - x) (v - x) * ZZ S fun u => ee x u * ee y u * ee v u ∂S.ν ∂S.ν) ∂S.ν
  rw [integral_add (by bz) (by bz)] at B
  --> B : 0 ≤ ∫ (a : Space), (k0 * ZZ S fun x => 1) + ∫ (y : Space), (k1 (y - a) * ZZ S fun u => ee y u) + ∫ (v : Space), k2 (y - a) (v - a) * ZZ S fun u => ee y u * ee v u ∂S.ν ∂S.ν ∂S.ν + ∫ (a : Space), p0 * ZZ S (ee a) + ∫ (y : Space), (p1 (y - a) * ZZ S fun u => ee a u * ee y u) + ∫ (v : Space), p2 (y - a) (v - a) * ZZ S fun u => ee a u * ee y u * ee v u ∂S.ν ∂S.ν ∂S.ν
  have C := three_body S.ν (fun p => p2 (p.2.1 - p.1) (p.2.2 - p.1) * ZZ S fun u => ee p.1 u * ee p.2.1 u * ee p.2.2 u)
    (by bz) (fun x y v => by
      --> x y v : Space  ⊢ (long)
      have := mul_nonpos_of_nonpos_of_nonneg (h3 x y v) (ZZ_nonneg S (α := fun u => ee x u * ee y u * ee v u)
        fun _ => mul_nonneg (mul_nonneg (ee_nonneg _ _) (ee_nonneg _ _)) (ee_nonneg _ _))
      --> this : ((p2 (y - x) (v - x) + p2 (v - x) (y - x) + p2 (x - y) (v - y) + p2 (v - y) (x - y) + p2 (x - v) (y - v) + p2 (y - v) (x - v)) * ZZ S fun u => ee x u * ee y u * ee v u) ≤ 0
      --> ⊢ (long)
      dsimp only
      --> ⊢ ((((((p2 (y - x) (v - x) * ZZ S fun u => ee x u * ee y u * ee v u) + p2 (v - x) (y - x) * ZZ S fun u => ee x u * ee v u * ee y u) + p2 (x - y) (v - y) * ZZ S fun u => ee y u * ee x u * ee v u) + p2 (v - y) (x - y) * ZZ S fun u => ee y u * ee v u * ee x u) + p2 (x - v) (y - v) * ZZ S fun u => ee v u * ee x u * ee y u) + p2 (y - v) (x - v) * ZZ S fun u => ee v u * ee y u * ee x u) ≤ 0
      refine le_trans (le_of_eq ?_) this
      --> ⊢ … = (p2 (y - x) (v - x) + p2 (v - x) (y - x) + p2 (x - y) (v - y) + p2 (v - y) (x - y) + p2 (x - v) (y - v) + p2 (y - v) (x - v)) * ZZ S fun u => ee x u * ee y u * ee v u
      simp only [add_mul]; /-> ⊢ … = (((((p2 (y - x) (v - x) * …) + p2 (v - x) (y - x) * ZZ S fun u => ee x u * ee y u * ee v u) + p2 (x - y) (v - y) * ZZ S fun u => ee x u * ee y u * ee v u) + p2 (v - y) (x - y) * ZZ S fun u => ee x u * ee y u * ee v u) + p2 (x - v) (y - v) * ZZ S fun u => ee x u * ee y u * ee v u) + p2 (y - v) (x - v) * ZZ S fun u => ee x u * ee y u * ee v u -/ ac_rfl)
  --> C : ∫ (x : Space), ∫ (y : Space), ∫ (v : Space), p2 ((x, y, v).2.1 - (x, y, v).1) ((x, y, v).2.2 - (x, y, v).1) * ZZ S fun u => ee (x, y, v).1 u * ee (x, y, v).2.1 u * ee (x, y, v).2.2 u ∂S.ν ∂S.ν ∂S.ν ≤ 0
  dsimp only at C
  --> C : ∫ (x : Space), ∫ (y : Space), ∫ (v : Space), p2 (y - x) (v - x) * ZZ S fun u => ee x u * ee y u * ee v u ∂S.ν ∂S.ν ∂S.ν ≤ 0
  have E1 : ∫ x, (k0 * ZZ S (fun _ => 1) + ∫ y, (k1 (y - x) * ZZ S (ee y) +
      ∫ v, k2 (y - x) (v - x) * ZZ S (fun u => ee y u * ee v u) ∂S.ν) ∂S.ν) ∂μ =
      k0 * μ.real Set.univ * ZZ S (fun _ => 1) + (u * ∫ y, ZZ S (ee y) ∂S.ν +
      ∫ y, ∫ v, (∫ x, k2 (y - x) (v - x) ∂μ) * ZZ S (fun u => ee y u * ee v u) ∂S.ν ∂S.ν) := by
    rw [integral_add (by bz) (by bz), BM.swap (by bz), ← integral_const_mul u]
    --> ⊢ ∫ (a : Space), k0 * ZZ S fun x => 1 ∂μ + ∫ (y : Space), ∫ (x : Space), … ∂μ ∂S.ν = … + (∫ (a : Space), u * ZZ S (ee a) ∂S.ν + …)
    congr 1
    --> ⊢ ∫ (a : Space), k0 * ZZ S fun x => 1 ∂μ = k0 * μ.real Set.univ * ZZ S fun x => 1
    · simp; /-> ⊢ μ.real Set.univ * (k0 * ZZ S fun x => 1) = k0 * μ.real Set.univ * ZZ S fun x => 1 -/ ring
    --> ⊢ … = ∫ (a : Space), u * ZZ S (ee a) ∂S.ν + …
    rw [← integral_add (by bz) (by bz)]
    --> ⊢ … = ∫ (a : Space), u * ZZ S (ee a) + ∫ (v : Space), (∫ (x : Space), k2 (a - x) (v - x) ∂μ) * ZZ S fun u => ee a u * ee v u ∂S.ν ∂S.ν
    refine integral_congr_ae (h1.mono fun y hy => ?_)
    --> y : Space;  hy : ∫ (x : Space), k1 (y - x) ∂μ = u  ⊢ (fun y => …) y = (fun a => …) y
    dsimp only
    --> ⊢ … = u * ZZ S (ee y) + ∫ (v : Space), (∫ (x : Space), k2 (y - x) (v - x) ∂μ) * ZZ S fun u => ee y u * ee v u ∂S.ν
    rw [integral_add (by bz) (by bz), BM.swap (by bz)]
    --> ⊢ ∫ (a : Space), k1 (y - a) * ZZ S (ee y) ∂μ + ∫ (y_1 : Space), ∫ (x : Space), k2 (y - x) (y_1 - x) * ZZ S fun u => ee y u * ee y_1 u ∂μ ∂S.ν = …
    simp only [integral_mul_const, hy]
  --> E1 : ∫ (x : Space), (k0 * ZZ S fun x => 1) + ∫ (y : Space), k1 (y - x) * ZZ S (ee y) + ∫ (v : Space), k2 (y - x) (v - x) * ZZ S fun u => ee y u * ee v u ∂S.ν ∂S.ν ∂μ = (k0 * μ.real Set.univ * ZZ S fun x => 1) + (u * ∫ (y : Space), ZZ S (ee y) ∂S.ν + ∫ (y : Space), ∫ (v : Space), (∫ (x : Space), k2 (y - x) (v - x) ∂μ) * ZZ S fun u => ee y u * ee v u ∂S.ν ∂S.ν)
  have E2 : ∫ x, (p0 * ZZ S (ee x) + ∫ y, (p1 (y - x) * ZZ S (fun u => ee x u * ee y u) +
      ∫ v, p2 (y - x) (v - x) * ZZ S (fun u => ee x u * ee y u * ee v u) ∂S.ν) ∂S.ν) ∂S.ν =
      p0 * ∫ y, ZZ S (ee y) ∂S.ν + (∫ x, ∫ y, p1 (y - x) * ZZ S (fun u => ee x u * ee y u) ∂S.ν ∂S.ν +
      ∫ x, ∫ y, ∫ v, p2 (y - x) (v - x) * ZZ S (fun u => ee x u * ee y u * ee v u) ∂S.ν ∂S.ν ∂S.ν) := by
    rw [integral_add (by bz) (by bz), integral_const_mul, ← integral_add (by bz) (by bz)]
    --> ⊢ p0 * ∫ (a : Space), ZZ S (ee a) ∂S.ν + ∫ (a : Space), ∫ (y : Space), (p1 (y - a) * ZZ S fun u => ee a u * ee y u) + ∫ (v : Space), p2 (y - a) (v - a) * ZZ S fun u => ee a u * ee y u * ee v u ∂S.ν ∂S.ν ∂S.ν = … + ∫ (a : Space), ∫ (y : Space), p1 (y - a) * ZZ S fun u => ee a u * ee y u ∂S.ν + ∫ (y : Space), ∫ (v : Space), p2 (y - a) (v - a) * ZZ S fun u => ee a u * ee y u * ee v u ∂S.ν ∂S.ν ∂S.ν
    congr 2; ext x
    --> x : Space
    --> ⊢ ∫ (y : Space), (p1 (y - x) * ZZ S fun u => ee x u * ee y u) + ∫ (v : Space), p2 (y - x) (v - x) * ZZ S fun u => ee x u * ee y u * ee v u ∂S.ν ∂S.ν = ∫ (y : Space), p1 (y - x) * ZZ S fun u => ee x u * ee y u ∂S.ν + ∫ (y : Space), ∫ (v : Space), p2 (y - x) (v - x) * ZZ S fun u => ee x u * ee y u * ee v u ∂S.ν ∂S.ν
    rw [integral_add (by bz) (by bz)]
  have E3 : ∫ y, ∫ v, (∫ x, k2 (y - x) (v - x) ∂μ) * ZZ S (fun u => ee y u * ee v u) ∂S.ν ∂S.ν +
      ∫ x, ∫ y, p1 (y - x) * ZZ S (fun u => ee x u * ee y u) ∂S.ν ∂S.ν ≤ δ * ∫ y, ZZ S (ee y) ∂S.ν := by
    rw [← integral_add (by bz) (by bz), ← integral_const_mul]
    --> ⊢ ∫ (a : Space), ∫ (v : Space), (∫ (x : Space), k2 (a - x) (v - x) ∂μ) * ZZ S fun u => ee a u * ee v u ∂S.ν + ∫ (y : Space), p1 (y - a) * ZZ S fun u => ee a u * ee y u ∂S.ν ∂S.ν ≤ ∫ (a : Space), δ * ZZ S (ee a) ∂S.ν
    refine integral_mono_ae (by bz) (by bz) (h2.mono fun y hy => ?_)
    --> y : Space;  hy : ∀ᵐ (v : Space) ∂S.ν, ∫ (x : Space), k2 (y - x) (v - x) ∂μ + p1 (v - y) ≤ s y v
    --> ⊢ (fun a => …) y ≤ (fun a => δ * ZZ S (ee a)) y
    dsimp only
    --> ⊢ ∫ (v : Space), (∫ (x : Space), k2 (y - x) (v - x) ∂μ) * ZZ S fun u => ee y u * ee v u ∂S.ν + ∫ (y_1 : Space), p1 (y_1 - y) * ZZ S fun u => ee y u * ee y_1 u ∂S.ν ≤ δ * ZZ S (ee y)
    refine le_trans ?_ (mul_le_mul_of_nonneg_right (hδ y) (n1 y))
    --> ⊢ … ≤ (∫ (v : Space), s y v ∂S.ν) * ZZ S (ee y)
    rw [← integral_add (by bz) (by bz), ← integral_mul_const]
    --> ⊢ ∫ (a : Space), ((∫ (x : Space), k2 (y - x) (a - x) ∂μ) * ZZ S fun u => ee y u * ee a u) + p1 (a - y) * ZZ S fun u => ee y u * ee a u ∂S.ν ≤ ∫ (a : Space), s y a * ZZ S (ee y) ∂S.ν
    refine integral_mono_ae (by bz) (by bz) (hy.mono fun v hv => ?_)
    --> v : Space;  hv : ∫ (x : Space), k2 (y - x) (v - x) ∂μ + p1 (v - y) ≤ s y v
    --> ⊢ (fun a => …) v ≤ (fun a => s y a * ZZ S (ee y)) v
    dsimp only
    --> ⊢ (((∫ (x : Space), k2 (y - x) (v - x) ∂μ) * ZZ S fun u => ee y u * ee v u) + p1 (v - y) * ZZ S fun u => ee y u * ee v u) ≤ s y v * ZZ S (ee y)
    rw [← add_mul]
    --> ⊢ ((∫ (x : Space), k2 (y - x) (v - x) ∂μ + p1 (v - y)) * ZZ S fun u => ee y u * ee v u) ≤ s y v * ZZ S (ee y)
    exact mul_le_mul hv (ZZ_mono S y v) (n2 y v) (hs0 y v)
  linarith

def box (a b : ℝ) : Set Space := {x | ∀ k, x k ∈ Set.Icc a b}
lemma box_eq (a b : ℝ) : box a b = WithLp.ofLp ⁻¹' Set.Icc (fun _ => a) fun _ => b := by
  ext; /-> x✝ : Space  ⊢ x✝ ∈ box a b ↔ x✝ ∈ WithLp.ofLp ⁻¹' Set.Icc (fun x => a) fun x => b -/ simp [box, Pi.le_def, forall_and]
lemma box_meas (a b : ℝ) : MeasurableSet (box a b) := by
  rw [box_eq]; exact measurableSet_Icc.preimage (by fun_prop)
lemma box_vol (a b : ℝ) : volume (box a b) = ENNReal.ofReal (b - a) ^ 3 := by
  rw [box_eq, (PiLp.volume_preserving_ofLp (Fin 3)).measure_preimage measurableSet_Icc.nullMeasurableSet]
  --> ⊢ volume (Set.Icc (fun x => a) fun x => b) = ENNReal.ofReal (b - a) ^ 3
  simp [Real.volume_Icc_pi]
instance (a b : ℝ) : IsFiniteMeasure (volume.restrict (box a b)) :=
  isFiniteMeasure_restrict.2 (by simp [box_vol])

lemma arr_eq (n : ℕ) (L : ℝ) : arrangements n L =
    {x : Conf n | ∀ i j, i ≠ j → 1 ≤ ‖x i - x j‖} ∩ Set.univ.pi fun _ => box 0 L := by
  ext x; simp only [arrangements, Set.mem_inter_iff, Set.mem_univ_pi]; /-> x : Fin n → Space  ⊢ x ∈ {x | (∀ (i : Fin n) (k : Fin 3), (x i).ofLp k ∈ Set.Icc 0 L) ∧ …} ↔ x ∈ {x | ∀ (i j : Fin n), i ≠ j → 1 ≤ ‖x i - x j‖} ∧ ∀ (i : Fin n), x i ∈ box 0 L -/ exact and_comm

lemma pi_hard (z : NNReal) (L : ℝ) (n : ℕ) :
    (Measure.pi fun _ => z • volume.restrict (box 0 L)) {x : Conf n | ∀ i j, i ≠ j → 1 ≤ ‖x i - x j‖} =
      z ^ n * volume (arrangements n L) := by
  have : (Measure.pi fun _ : Fin n => z • volume.restrict (box 0 L)) =
      (z : ENNReal) ^ n • Measure.pi fun _ => volume.restrict (box 0 L) :=
    Measure.pi_eq fun s _ => by simp [prod_mul_distrib]
  --> this : (Measure.pi fun x => z • volume.restrict (box 0 L)) = ↑z ^ n • Measure.pi fun x => volume.restrict (box 0 L)
  rw [this, ← Measure.restrict_pi_pi, Measure.smul_apply, Measure.restrict_apply (hard_meas n), arr_eq]; /-> ⊢ ↑z ^ n • (Measure.pi fun x => volume) (… ∩ Set.univ.pi fun i => box 0 L) = ↑z ^ n * volume ({x | ∀ (i j : Fin n), i ≠ j → 1 ≤ ‖x i - x j‖} ∩ Set.univ.pi fun x => box 0 L) -/ rfl

def gas (z : NNReal) (L : ℝ) (M : ℕ) (h : arrangements (M + 1) L = ∅) : Gas :=
  ⟨z • volume.restrict (box 0 L), M, inferInstance, by
    --> ⊢ ∀ᵐ (x : Conf (M + 1)) ∂Measure.pi fun x => z • volume.restrict (box 0 L), hard x = 0
    rw [ae_iff]
    --> ⊢ (Measure.pi fun x => z • volume.restrict (box 0 L)) {a | ¬hard a = 0} = 0
    have := pi_hard z L (M + 1)
    --> this : (Measure.pi fun x => z • volume.restrict (box 0 L)) {x | ∀ (i j : Fin (M + 1)), i ≠ j → 1 ≤ ‖x i - x j‖} = ↑z ^ (M + 1) * volume (arrangements (M + 1) L)
    rw [h, measure_empty, mul_zero] at this
    --> this : (Measure.pi fun x => z • volume.restrict (box 0 L)) {x | ∀ (i j : Fin (M + 1)), i ≠ j → 1 ≤ ‖x i - x j‖} = 0
    refine measure_mono_null (fun x hx => ?_) this
    --> x : Fin (M + 1) → Space;  hx : x ∈ {a | ¬hard a = 0}
    --> ⊢ x ∈ {x | ∀ (i j : Fin (M + 1)), i ≠ j → 1 ≤ ‖x i - x j‖}
    by_contra hh; /-> hh : x ∉ {x | ∀ (i j : Fin (M + 1)), i ≠ j → 1 ≤ ‖x i - x j‖}  ⊢ False -/ exact hx (if_neg hh)⟩

def wt (z L : ℝ) (n : ℕ) : ℝ := z ^ n * (volume.real (arrangements n L) / n.factorial)

lemma Ex_gas (z : NNReal) (L : ℝ) (M : ℕ) (h) (φ : ℕ → ℝ) :
    Ex (gas z L M h) (fun n _ => φ n) = ∑ n ∈ range (M + 1), φ n * wt z L n := by
  refine sum_congr rfl fun n _ => ?_
  --> n : ℕ;  x✝ : n ∈ range (M + 1)
  --> ⊢ ((↑n.factorial)⁻¹ * ∫ (x : Conf n), hard x * (fun n x => φ n) n x ∂Measure.pi fun x => (gas z L M h).ν) = φ n * wt (↑z) L n
  have : ∫ x : Conf n, hard x ∂(Measure.pi fun _ => (gas z L M h).ν) = z ^ n * volume.real (arrangements n L) := by
    have e := integral_indicator_one (μ := Measure.pi fun _ => z • volume.restrict (box 0 L)) (hard_meas n)
    --> e : (∫ (x : Fin n → Space), {x | ∀ (i j : Fin n), i ≠ j → 1 ≤ ‖x i - x j‖}.indicator 1 x ∂Measure.pi fun x => z • volume.restrict (box 0 L)) = (Measure.pi fun x => z • volume.restrict (box 0 L)).real {x | ∀ (i j : Fin n), i ≠ j → 1 ≤ ‖x i - x j‖}
    rw [Measure.real, pi_hard] at e
    --> e : … = (↑z ^ n * volume (arrangements n L)).toReal
    refine Eq.trans ?_ (e.trans (by simp [Measure.real]))
    --> ⊢ … = ∫ (x : Fin n → Space), {x | ∀ (i j : Fin n), i ≠ j → 1 ≤ ‖x i - x j‖}.indicator 1 x ∂Measure.pi fun x => z • volume.restrict (box 0 L)
    congr 1; ext x; simp only [hard, Set.indicator]; /-> x : Conf n  ⊢ (if … then 1 else 0) = if x ∈ {x | ∀ (i j : Fin n), i ≠ j → 1 ≤ ‖x i - x j‖} then 1 x else 0 -/ congr
  --> this : (∫ (x : Conf n), hard x ∂Measure.pi fun x => (gas z L M h).ν) = ↑z ^ n * volume.real (arrangements n L)
  rw [integral_mul_const, this, wt]; /-> ⊢ (↑n.factorial)⁻¹ * (↑z ^ n * volume.real (arrangements n L) * φ n) = φ n * (↑z ^ n * (volume.real (arrangements n L) / ↑n.factorial)) -/ ring

/-- At activity `z` the density is at most `ρ`. -/
def DB (R z ρ : ℝ) : Prop := ∀ L M, 0 ≤ L → arrangements (M + 1) L = ∅ →
  ∑ n ∈ range (M + 1), n * wt z L n ≤ ρ * (L + 2 * R) ^ 3 * ∑ n ∈ range (M + 1), wt z L n
/-- At activity `z` the pressure is at most `P`. -/
def PB (R z P : ℝ) : Prop := ∀ L M, 0 ≤ L → arrangements (M + 1) L = ∅ →
  ∑ n ∈ range (M + 1), wt z L n ≤ Real.exp (P * (L + 2 * R) ^ 3)

lemma density {K : Ker × Ker} (hV : Valid K) {R z ε d : ℝ} (hR : 0 ≤ R) (hz : 0 < z) (hε : 0 ≤ ε)
    (hs : ∀ y, R ≤ ‖y‖ → K.1.2.1 y = 0 ∧ ∀ v, K.1.2.2 y v = 0)
    (h2 : ∀ y v, v ≠ y → z * (∫ x, K.1.2.2 (y - x) (v - x)) + K.2.2.1 (v - y) ≤ if ‖v - y‖ < 2 * R then ε else 0)
    (h3 : ∀ x y v, K.2.2.2 (y - x) (v - x) + K.2.2.2 (v - x) (y - x) + K.2.2.2 (x - y) (v - y) +
      K.2.2.2 (v - y) (x - y) + K.2.2.2 (x - v) (y - v) + K.2.2.2 (y - v) (x - v) ≤ 0)
    (hd : d = -(z * (∫ y, K.1.2.1 y) + K.2.1 + ε * z * (34 * R ^ 3))) (hd0 : 0 < d) : DB R z (z * K.1.1 / d) := by
  intro L M hL hM
  --> L : ℝ;  M : ℕ;  hL : 0 ≤ L;  hM : arrangements (M + 1) L = ∅
  --> ⊢ ∑ n ∈ range (M + 1), ↑n * wt z L n ≤ z * K.1.1 / d * (L + 2 * R) ^ 3 * ∑ n ∈ range (M + 1), wt z L n
  obtain ⟨⟨k0, k1, k2⟩, p0, p1, p2⟩ := K
  --> k0 : ℝ;  k1 : Space → ℝ;  k2 : Space → Space → ℝ;  p0 : ℝ;  p1 : Space → ℝ;  p2 : Space → Space → ℝ
  --> hV : Valid ((k0, k1, k2), p0, p1, p2)
  --> hs : ∀ (y : Space), R ≤ ‖y‖ → ((k0, k1, k2), p0, p1, p2).1.2.1 y = 0 ∧ ∀ (v : Space), ((k0, k1, k2), p0, p1, p2).1.2.2 y v = 0
  --> h2 : ∀ (y v : Space), v ≠ y → (z * ∫ (x : Space), ((k0, k1, k2), p0, p1, p2).1.2.2 (y - x) (v - x)) + ((k0, k1, k2), p0, p1, p2).2.2.1 (v - y) ≤ if ‖v - y‖ < 2 * R then ε else 0
  --> h3 : ∀ (x y v : Space), ((k0, k1, k2), p0, p1, p2).2.2.2 (y - x) (v - x) + ((k0, k1, k2), p0, p1, p2).2.2.2 (v - x) (y - x) + ((k0, k1, k2), p0, p1, p2).2.2.2 (x - y) (v - y) + ((k0, k1, k2), p0, p1, p2).2.2.2 (v - y) (x - y) + ((k0, k1, k2), p0, p1, p2).2.2.2 (x - v) (y - v) + ((k0, k1, k2), p0, p1, p2).2.2.2 (y - v) (x - v) ≤ 0
  --> hd : d = -((z * ∫ (y : Space), ((k0, k1, k2), p0, p1, p2).1.2.1 y) + ((k0, k1, k2), p0, p1, p2).2.1 + ε * z * (34 * R ^ 3))
  --> ⊢ ∑ n ∈ range (M + 1), ↑n * wt z L n ≤ z * ((k0, k1, k2), p0, p1, p2).1.1 / d * (L + 2 * R) ^ 3 * ∑ n ∈ range (M + 1), wt z L n
  dsimp only at *
  --> hs : ∀ (y : Space), R ≤ ‖y‖ → k1 y = 0 ∧ ∀ (v : Space), k2 y v = 0
  --> h2 : ∀ (y v : Space), v ≠ y → (z * ∫ (x : Space), k2 (y - x) (v - x)) + p1 (v - y) ≤ if ‖v - y‖ < 2 * R then ε else 0
  --> h3 : ∀ (x y v : Space), p2 (y - x) (v - x) + p2 (v - x) (y - x) + p2 (x - y) (v - y) + p2 (v - y) (x - y) + p2 (x - v) (y - v) + p2 (y - v) (x - v) ≤ 0
  --> hd : d = -((z * ∫ (y : Space), k1 y) + p0 + ε * z * (34 * R ^ 3))
  --> ⊢ ∑ n ∈ range (M + 1), ↑n * wt z L n ≤ z * k0 / d * (L + 2 * R) ^ 3 * ∑ n ∈ range (M + 1), wt z L n
  lift z to NNReal using hz.le
  --> z : NNReal;  hz : 0 < ↑z
  --> h2 : ∀ (y v : Space), v ≠ y → (↑z * ∫ (x : Space), k2 (y - x) (v - x)) + p1 (v - y) ≤ if ‖v - y‖ < 2 * R then ε else 0
  --> hd : d = -((↑z * ∫ (y : Space), k1 y) + p0 + ε * ↑z * (34 * R ^ 3))
  --> ⊢ ∑ n ∈ range (M + 1), ↑n * wt (↑z) L n ≤ ↑z * k0 / d * (L + 2 * R) ^ 3 * ∑ n ∈ range (M + 1), wt (↑z) L n
  have mem : ∀ᵐ y ∂(gas z L M hM).ν, y ∈ box 0 L := Measure.ae_smul_measure (ae_restrict_mem (box_meas _ _)) _
  have far : ∀ y ∈ box 0 L, ∀ x ∉ box (-R) (L + R), R ≤ ‖y - x‖ := by
    intro y hy x hx
    --> y : Space;  hy : y ∈ box 0 L;  x : Space;  hx : x ∉ box (-R) (L + R)
    by_contra! hh
    --> hh : ‖y - x‖ < R  ⊢ False
    refine hx fun k => ?_
    --> k : Fin 3  ⊢ x.ofLp k ∈ Set.Icc (-R) (L + R)
    have := abs_le.1 ((PiLp.norm_apply_le (y - x) k).trans hh.le)
    --> this : -R ≤ (y - x).ofLp k ∧ (y - x).ofLp k ≤ R
    have := hy k
    --> this : y.ofLp k ∈ Set.Icc 0 L
    simp only [PiLp.sub_apply, Set.mem_Icc] at *
    --> this✝ : -R ≤ y.ofLp k - x.ofLp k ∧ y.ofLp k - x.ofLp k ≤ R;  this : 0 ≤ y.ofLp k ∧ y.ofLp k ≤ L
    --> ⊢ -R ≤ x.ofLp k ∧ x.ofLp k ≤ L + R
    constructor <;> linarith
  have key := integrate (gas z L M hM) (z • volume.restrict (box (-R) (L + R)))
    (u := z * ∫ y, k1 y) (δ := ε * z * (34 * R ^ 3)) (s := fun y v => if ‖v - y‖ < 2 * R then ε else 0)
    ?_ hV ?_ ?_ ?_ ?_ ?_ h3
  --> key : 0 ≤ (k0 * (z • volume.restrict (box (-R) (L + R))).real Set.univ * ZZ (gas z L M hM) fun x => 1) + ((↑z * ∫ (y : Space), k1 y) + p0 + ε * ↑z * (34 * R ^ 3)) * ∫ (y : Space), ZZ (gas z L M hM) (ee y) ∂(gas z L M hM).ν
  · have e1 : ZZ (gas z L M hM) (fun _ => 1) = ∑ n ∈ range (M + 1), wt z L n := by
      simpa [ZZ] using Ex_gas z L M hM fun _ => 1
    --> e1 : (ZZ (gas z L M hM) fun x => 1) = ∑ n ∈ range (M + 1), wt (↑z) L n
    have e2 := Ex_lin (gas z L M hM) 0 (BM.const 1) (BM.const 1) (BM.const 0)
    --> e2 : (Ex (gas z L M hM) fun n x => (∏ j, 1) * lin (gas z L M hM) 0 (fun x => 1) (fun x => 0) n x) = (0 * ZZ (gas z L M hM) fun x => 1) + ∫ (y : Space), (1 * 1 + 0) * ZZ (gas z L M hM) fun u => 1 * ee y u ∂(gas z L M hM).ν
    simp [lin] at e2
    --> e2 : (Ex (gas z L M hM) fun n x => ↑n) = ∫ (y : Space), ZZ (gas z L M hM) fun u => ee y u ∂(gas z L M hM).ν
    rw [Ex_gas z L M hM fun n => n] at e2
    --> e2 : ∑ n ∈ range (M + 1), ↑n * wt (↑z) L n = ∫ (y : Space), ZZ (gas z L M hM) fun u => ee y u ∂(gas z L M hM).ν
    have e3 : (z • volume.restrict (box (-R) (L + R))).real Set.univ = z * (L + 2 * R) ^ 3 := by
      rw [Measure.real, Measure.coe_nnreal_smul_apply]
      --> ⊢ (↑z * (volume.restrict (box (-R) (L + R))) Set.univ).toReal = ↑z * (L + 2 * R) ^ 3
      simp [box_vol]; left
      --> ⊢ (ENNReal.ofReal (L + R + R)).toReal ^ 3 = (L + 2 * R) ^ 3
      rw [ENNReal.toReal_ofReal (by linarith)]; /-> ⊢ (L + R + R) ^ 3 = (L + 2 * R) ^ 3 -/ ring
    rw [e1, ← e2, e3] at key
    --> key : 0 ≤ k0 * (↑z * (L + 2 * R) ^ 3) * ∑ n ∈ range (M + 1), wt (↑z) L n + … * ∑ n ∈ range (M + 1), ↑n * wt (↑z) L n
    rw [mul_assoc, div_mul_eq_mul_div, le_div_iff₀ hd0, hd]; /-> ⊢ (∑ n ∈ range (M + 1), ↑n * wt (↑z) L n) * -((↑z * ∫ (y : Space), k1 y) + p0 + ε * ↑z * (34 * R ^ 3)) ≤ ↑z * k0 * ((L + 2 * R) ^ 3 * ∑ n ∈ range (M + 1), wt (↑z) L n) -/ linarith
  --> ⊢ (gas z L M hM).ν ≤ z • volume.restrict (box (-R) (L + R))
  · intro s
    --> s : Set Space  ⊢ (gas z L M hM).ν s ≤ (z • volume.restrict (box (-R) (L + R))) s
    simp only [gas, Measure.smul_apply]
    --> ⊢ z • (volume.restrict (box 0 L)) s ≤ z • (volume.restrict (box (-R) (L + R))) s
    gcongr
    --> ⊢ box 0 L ⊆ box (-R) (L + R)
    intro x hx k; have := hx k
    --> x : Space;  hx : x ∈ box 0 L;  k : Fin 3;  this : x.ofLp k ∈ Set.Icc 0 L
    --> ⊢ x.ofLp k ∈ Set.Icc (-R) (L + R)
    simp only [Set.mem_Icc] at *; /-> this : 0 ≤ x.ofLp k ∧ x.ofLp k ≤ L  ⊢ -R ≤ x.ofLp k ∧ x.ofLp k ≤ L + R -/ constructor <;> linarith
  --> ⊢ ∀ᵐ (y : Space) ∂(gas z L M hM).ν, ∫ (x : Space), k1 (y - x) ∂z • volume.restrict (box (-R) (L + R)) = ↑z * ∫ (y : Space), k1 y
  · refine mem.mono fun y hy => ?_
    --> y : Space;  hy : y ∈ box 0 L
    rw [integral_smul_nnreal_measure, setIntegral_eq_integral_of_forall_compl_eq_zero fun x hx => (hs _ (far y hy x hx)).1,
      integral_sub_left_eq_self]; /-> ⊢ z • ∫ (x : Space), k1 x ∂volume = ↑z * ∫ (y : Space), k1 y -/ rfl
  --> ⊢ ∀ᵐ (y : Space) (v : Space) ∂(gas z L M hM).ν, ∫ (x : Space), k2 (y - x) (v - x) ∂z • volume.restrict (box (-R) (L + R)) + p1 (v - y) ≤ if ‖v - y‖ < 2 * R then ε else 0
  · refine mem.mono fun y hy => ?_
    --> y : Space;  hy : y ∈ box 0 L  ⊢ ∀ᵐ (v : Space) ∂(gas z L M hM).ν, …
    have : ∀ᵐ v ∂(gas z L M hM).ν, v ≠ y := Measure.ae_smul_measure (ae_restrict_of_ae (Measure.ae_ne _ _)) _
    refine this.mono fun v hv => ?_
    --> v : Space;  hv : v ≠ y
    rw [integral_smul_nnreal_measure, setIntegral_eq_integral_of_forall_compl_eq_zero fun x hx => (hs _ (far y hy x hx)).2 _]
    --> ⊢ z • ∫ (x : Space), k2 (y - x) (v - x) ∂volume + p1 (v - y) ≤ if ‖v - y‖ < 2 * R then ε else 0
    exact h2 y v hv
  --> ⊢ BM2 fun y v => if ‖v - y‖ < 2 * R then ε else 0
  · exact ⟨Measurable.ite (measurableSet_lt (by fun_prop) measurable_const) measurable_const measurable_const,
      |ε|, fun x => by dsimp only; /-> x : Space × Space  ⊢ |if ‖x.2 - x.1‖ < 2 * R then ε else 0| ≤ |ε| -/ split_ifs <;> simp⟩
  --> ⊢ ∀ (y v : Space), 0 ≤ if ‖v - y‖ < 2 * R then ε else 0
  · intro y v; /-> y v : Space -/ split_ifs <;> simp [hε]
  --> ⊢ ∀ (y : Space), ∫ (v : Space), if ‖v - y‖ < 2 * R then ε else 0 ∂(gas z L M hM).ν ≤ ε * ↑z * (34 * R ^ 3)
  · intro y
    --> y : Space
    have : (fun v => if ‖v - y‖ < 2 * R then ε else 0) = (Metric.ball y (2 * R)).indicator fun _ => ε := by
      ext v; /-> v : Space  ⊢ (if ‖v - y‖ < 2 * R then ε else 0) = (Metric.ball y (2 * R)).indicator (fun x => ε) v -/ simp [Set.indicator, dist_eq_norm]
    --> this : (fun v => if ‖v - y‖ < 2 * R then ε else 0) = (Metric.ball y (2 * R)).indicator fun x => ε
    rw [this]; simp only [gas]
    --> ⊢ integral (z • volume.restrict (box 0 L)) ((Metric.ball y (2 * R)).indicator fun x => ε) ≤ ε * ↑z * (34 * R ^ 3)
    rw [integral_smul_nnreal_measure, integral_indicator_const _ Metric.isOpen_ball.measurableSet]
    --> ⊢ z • (volume.restrict (box 0 L)).real (Metric.ball y (2 * R)) • ε ≤ ε * ↑z * (34 * R ^ 3)
    have h : (volume.restrict (box 0 L)).real (Metric.ball y (2 * R)) ≤ 34 * R ^ 3 := by
      refine ENNReal.toReal_le_of_le_ofReal (by positivity) ((Measure.restrict_le_self _).trans ?_)
      --> ⊢ volume (Metric.ball y (2 * R)) ≤ ENNReal.ofReal (34 * R ^ 3)
      rw [EuclideanSpace.volume_ball_fin_three, ← ENNReal.ofReal_pow (by positivity), ← ENNReal.ofReal_mul (by positivity)]
      --> ⊢ ENNReal.ofReal ((2 * R) ^ 3 * (Real.pi * 4 / 3)) ≤ ENNReal.ofReal (34 * R ^ 3)
      apply ENNReal.ofReal_le_ofReal
      --> ⊢ (2 * R) ^ 3 * (Real.pi * 4 / 3) ≤ 34 * R ^ 3
      nlinarith [Real.pi_lt_d2, pow_nonneg hR 3]
    have := mul_le_mul_of_nonneg_left h (mul_nonneg hε hz.le)
    --> this : ε * ↑z * (volume.restrict (box 0 L)).real (Metric.ball y (2 * R)) ≤ ε * ↑z * (34 * R ^ 3)
    simp only [NNReal.smul_def, smul_eq_mul]; /-> ⊢ ↑z * ((volume.restrict (box 0 L)).real (Metric.ball y (2 * R)) * ε) ≤ ε * ↑z * (34 * R ^ 3) -/ linarith

lemma wt_nonneg {z : ℝ} (hz : 0 < z) (L : ℝ) (n : ℕ) : 0 ≤ wt z L n := by unfold wt; /-> ⊢ 0 ≤ z ^ n * (volume.real (arrangements n L) / ↑n.factorial) -/ positivity

lemma pb_start {R z : ℝ} (hR : 0 ≤ R) (hz : 0 < z) : PB R z z := by
  intro L M hL _
  --> L : ℝ;  M : ℕ;  hL : 0 ≤ L;  a✝ : arrangements (M + 1) L = ∅
  --> ⊢ ∑ n ∈ range (M + 1), wt z L n ≤ Real.exp (z * (L + 2 * R) ^ 3)
  refine le_trans (sum_le_sum fun n _ => ?_) (Real.sum_le_exp_of_nonneg (by positivity) (M + 1))
  --> n : ℕ;  x✝ : n ∈ range (M + 1)  ⊢ wt z L n ≤ (z * (L + 2 * R) ^ 3) ^ n / ↑n.factorial
  rw [wt, mul_pow, mul_div_assoc]
  --> ⊢ z ^ n * (volume.real (arrangements n L) / ↑n.factorial) ≤ z ^ n * (((L + 2 * R) ^ 3) ^ n / ↑n.factorial)
  gcongr
  --> ⊢ volume.real (arrangements n L) ≤ ((L + 2 * R) ^ 3) ^ n
  refine ENNReal.toReal_le_of_le_ofReal (by positivity) ?_
  --> ⊢ volume (arrangements n L) ≤ ENNReal.ofReal (((L + 2 * R) ^ 3) ^ n)
  rw [arr_eq]
  --> ⊢ volume ({x | ∀ (i j : Fin n), i ≠ j → 1 ≤ ‖x i - x j‖} ∩ Set.univ.pi fun x => box 0 L) ≤ …
  refine (measure_mono Set.inter_subset_right).trans ?_
  --> ⊢ volume (Set.univ.pi fun x => box 0 L) ≤ ENNReal.ofReal (((L + 2 * R) ^ 3) ^ n)
  rw [volume_pi_pi, ENNReal.ofReal_pow (by positivity), ENNReal.ofReal_pow (by positivity)]
  --> ⊢ ∏ i, volume (box 0 L) ≤ (ENNReal.ofReal (L + 2 * R) ^ 3) ^ n
  simp only [box_vol, prod_const, card_univ, Fintype.card_fin]
  --> ⊢ (ENNReal.ofReal (L - 0) ^ 3) ^ n ≤ (ENNReal.ofReal (L + 2 * R) ^ 3) ^ n
  gcongr; /-> ⊢ L - 0 ≤ L + 2 * R -/ linarith

lemma pb_step {R z w P ρ : ℝ} (h : PB R z P) (hd : DB R w ρ) (hz : 0 < z) (hw : z ≤ w) :
    PB R w (P + ρ * Real.log (w / z)) := by
  intro L M hL hM
  --> L : ℝ;  M : ℕ;  hL : 0 ≤ L;  hM : arrangements (M + 1) L = ∅
  --> ⊢ ∑ n ∈ range (M + 1), wt w L n ≤ Real.exp ((P + ρ * Real.log (w / z)) * (L + 2 * R) ^ 3)
  replace h := h L M hL hM
  --> h : ∑ n ∈ range (M + 1), wt z L n ≤ Real.exp (P * (L + 2 * R) ^ 3)
  replace hd := hd L M hL hM
  --> hd : ∑ n ∈ range (M + 1), ↑n * wt w L n ≤ ρ * (L + 2 * R) ^ 3 * ∑ n ∈ range (M + 1), wt w L n
  have w0 : 0 < w := hz.trans_le hw
  have t0 : 0 ≤ Real.log (w / z) := Real.log_nonneg ((one_le_div hz).2 hw)
  have te : z = w * Real.exp (-Real.log (w / z)) := by rw [Real.exp_neg, Real.exp_log (by positivity)]; /-> ⊢ z = w * (w / z)⁻¹ -/ field_simp
  generalize Real.log (w / z) = t at *
  --> t : ℝ;  t0 : 0 ≤ t;  te : z = w * Real.exp (-t)
  --> ⊢ ∑ n ∈ range (M + 1), wt w L n ≤ Real.exp ((P + ρ * t) * (L + 2 * R) ^ 3)
  generalize (L + 2 * R) ^ 3 = V at *
  --> V : ℝ;  h : ∑ n ∈ range (M + 1), wt z L n ≤ Real.exp (P * V)
  --> hd : ∑ n ∈ range (M + 1), ↑n * wt w L n ≤ ρ * V * ∑ n ∈ range (M + 1), wt w L n
  --> ⊢ ∑ n ∈ range (M + 1), wt w L n ≤ Real.exp ((P + ρ * t) * V)
  have : ∀ n ∈ range (M + 1), wt w L n + t * (ρ * V * wt w L n - n * wt w L n) ≤ Real.exp (ρ * t * V) * wt z L n := by
    intro n _
    --> n : ℕ;  a✝ : n ∈ range (M + 1)
    have e : Real.exp (ρ * t * V) * wt z L n = Real.exp (ρ * t * V + n * -t) * wt w L n := by
      rw [Real.exp_add, Real.exp_nat_mul, wt, wt, te, mul_pow]; /-> ⊢ Real.exp (ρ * t * V) * (w ^ n * Real.exp (-t) ^ n * (volume.real (arrangements n L) / ↑n.factorial)) = Real.exp (ρ * t * V) * Real.exp (-t) ^ n * (w ^ n * (volume.real (arrangements n L) / ↑n.factorial)) -/ ring
    have := mul_le_mul_of_nonneg_right (Real.add_one_le_exp (ρ * t * V + n * -t)) (wt_nonneg w0 L n)
    --> this : (ρ * t * V + ↑n * -t + 1) * wt w L n ≤ Real.exp (ρ * t * V + ↑n * -t) * wt w L n
    linarith
  have := sum_le_sum this
  --> this : ∑ i ∈ range (M + 1), (wt w L i + t * (ρ * V * wt w L i - ↑i * wt w L i)) ≤ ∑ i ∈ range (M + 1), Real.exp (ρ * t * V) * wt z L i
  simp only [sum_add_distrib, ← mul_sum, sum_sub_distrib] at this
  --> this : ∑ x ∈ range (M + 1), wt w L x + t * (ρ * V * ∑ x ∈ range (M + 1), wt w L x - ∑ x ∈ range (M + 1), ↑x * wt w L x) ≤ Real.exp (ρ * t * V) * ∑ i ∈ range (M + 1), wt z L i
  rw [add_mul, Real.exp_add]
  --> ⊢ ∑ n ∈ range (M + 1), wt w L n ≤ Real.exp (P * V) * Real.exp (ρ * t * V)
  nlinarith [mul_nonneg t0 (sub_nonneg.2 hd), mul_le_mul_of_nonneg_left h (Real.exp_pos (ρ * t * V)).le]

lemma capacity (L : ℝ) (N : ℕ) : ∃ M, N ≤ M ∧ arrangements (M + 1) L = ∅ := by
  have hc : IsCompact (box 0 L) := by
    rw [box_eq]; /-> ⊢ IsCompact (WithLp.ofLp ⁻¹' Set.Icc (fun x => 0) fun x => L) -/ exact (PiLp.homeomorph 2 fun _ : Fin 3 => ℝ).isCompact_preimage.2 isCompact_Icc
  obtain ⟨t, -, ht, h⟩ := hc.finite_cover_balls (e := 1 / 2) (by norm_num)
  --> t : Set Space;  ht : t.Finite;  h : box 0 L ⊆ ⋃ x ∈ t, Metric.ball x (1 / 2)
  lift t to Finset Space using ht
  --> t : Finset Space;  h : box 0 L ⊆ ⋃ x ∈ ↑t, Metric.ball x (1 / 2)
  refine ⟨N + t.card, by omega, Set.eq_empty_of_forall_notMem fun x hx => ?_⟩
  --> x : Fin (N + #t + 1) → Space;  hx : x ∈ arrangements (N + #t + 1) L  ⊢ False
  have : ∀ i, ∃ y ∈ t, dist (x i) y < 1 / 2 := fun i => by simpa using h (hx.1 i)
  choose f h1 h2 using this
  --> f : Fin (N + #t + 1) → Space;  h1 : ∀ (i : Fin (N + #t + 1)), f i ∈ t
  --> h2 : ∀ (i : Fin (N + #t + 1)), dist (x i) (f i) < 1 / 2
  obtain ⟨i, -, j, -, hij, e⟩ := exists_ne_map_eq_of_card_lt_of_maps_to (s := univ) (t := t) (f := f)
    (by simp) fun i _ => h1 i
  --> i j : Fin (N + #t + 1);  hij : i ≠ j;  e : f i = f j
  have := hx.2 i j hij
  --> this : 1 ≤ ‖x i - x j‖
  rw [← dist_eq_norm] at this
  --> this : 1 ≤ dist (x i) (x j)
  linarith [dist_triangle_right (x i) (x j) (f j), e ▸ h2 i, h2 j]

open Filter Topology in
lemma claim_of {R z P b : ℝ} (hp : 0 < packing) (hz : 0 < z) (h : PB R z P)
    (hb : b < Real.log (z / (6 * packing / Real.pi)) + 1 - P / (6 * packing / Real.pi)) : Claim b := by
  obtain ⟨v, hv⟩ : ∃ v, v = Real.pi / (6 * packing) := ⟨_, rfl⟩
  have v0 : 0 < v := by rw [hv]; /-> ⊢ 0 < Real.pi / (6 * packing) -/ positivity
  rw [div_div_eq_mul_div, div_div_eq_mul_div, mul_div_assoc, mul_div_assoc, ← hv, Real.log_mul hz.ne' v0.ne'] at hb
  --> hb : b < Real.log z + Real.log v + 1 - P * v
  let L : ℕ → ℝ := fun n => (v * n) ^ (1 / 3 : ℝ)
  have tn := tendsto_natCast_atTop_atTop (R := ℝ)
  --> tn : Tendsto Nat.cast atTop atTop
  have tL : Tendsto L atTop atTop := (tendsto_rpow_atTop (by norm_num)).comp (tn.const_mul_atTop v0)
  have t1 : Tendsto (fun n => P * v * (1 + 2 * R / L n) ^ 3) atTop (𝓝 (P * v * (1 + 0) ^ 3)) :=
    (((tL.const_div_atTop _).const_add 1).pow 3).const_mul _
  have t2 : Tendsto (fun n : ℕ => Real.log (Stirling.stirlingSeq n) / n) atTop (𝓝 0) :=
    (Stirling.tendsto_stirlingSeq_sqrt_pi.log (by positivity)).div_atTop tn
  have t3 : Tendsto (fun n : ℕ => Real.log (2 * n) / (2 * n)) atTop (𝓝 0) :=
    Real.isLittleO_log_id_atTop.tendsto_div_nhds_zero.comp (tn.const_mul_atTop two_pos)
  filter_upwards [((t1.add t2).add t3).eventually_lt_const (u := Real.log z + Real.log v + 1 - b) (by linarith),
    eventually_gt_atTop 0] with n hn n0
  --> n : ℕ
  --> hn : P * v * (1 + 2 * R / L n) ^ 3 + Real.log (Stirling.stirlingSeq n) / ↑n + Real.log (2 * ↑n) / (2 * ↑n) < Real.log z + Real.log v + 1 - b
  --> n0 : 0 < n  ⊢ chance n ≤ Real.exp (-(↑n * b))
  have n1 : (0 : ℝ) < n := by exact_mod_cast n0
  have L0 : 0 < L n := by positivity
  have L3 : L n ^ 3 = v * n := by
    rw [← Real.rpow_natCast, ← Real.rpow_mul (by positivity)]; /-> ⊢ (v * ↑n) ^ (1 / 3 * ↑3) = v * ↑n -/ norm_num
  obtain ⟨M, h1, h2⟩ := capacity (L n) n
  --> M : ℕ;  h1 : n ≤ M;  h2 : arrangements (M + 1) (L n) = ∅
  have hw := (single_le_sum (fun i _ => wt_nonneg hz (L n) i) (mem_range_succ_iff.2 h1)).trans (h _ M L0.le h2)
  --> hw : wt z (L n) n ≤ Real.exp (P * (L n + 2 * R) ^ 3)
  have e : chance n = wt z (L n) n * Real.exp (Real.log (n.factorial / (z * v * n) ^ n)) := by
    have : (Real.pi * n / (6 * packing)) ^ (1 / 3 : ℝ) = L n := by simp only [L, hv]; congr 1; /-> ⊢ Real.pi * ↑n / (6 * packing) = Real.pi / (6 * packing) * ↑n -/ ring
    simp only [chance, this]
    --> ⊢ volume.real (arrangements n (L n)) / L n ^ (3 * n) = …
    rw [Real.exp_log (by positivity), pow_mul, L3, wt]
    --> ⊢ volume.real (arrangements n (L n)) / (v * ↑n) ^ n = z ^ n * (volume.real (arrangements n (L n)) / ↑n.factorial) * (↑n.factorial / (z * v * ↑n) ^ n)
    simp only [mul_pow]; /-> ⊢ volume.real (arrangements n (L n)) / (v ^ n * ↑n ^ n) = … * (↑n.factorial / (z ^ n * v ^ n * ↑n ^ n)) -/ field_simp
  rw [e]
  --> ⊢ wt z (L n) n * Real.exp (Real.log (↑n.factorial / (z * v * ↑n) ^ n)) ≤ Real.exp (-(↑n * b))
  refine (mul_le_mul_of_nonneg_right hw (Real.exp_pos _).le).trans ?_
  --> ⊢ Real.exp (P * (L n + 2 * R) ^ 3) * … ≤ Real.exp (-(↑n * b))
  rw [← Real.exp_add, Real.exp_le_exp, Real.log_div (by positivity) (by positivity), Real.log_pow,
    Real.log_mul (by positivity) n1.ne', Real.log_mul hz.ne' v0.ne']
  --> ⊢ P * (L n + 2 * R) ^ 3 + (Real.log ↑n.factorial - ↑n * (Real.log z + Real.log v + Real.log ↑n)) ≤ -(↑n * b)
  have e2 : (L n + 2 * R) ^ 3 = v * n * (1 + 2 * R / L n) ^ 3 := by rw [← L3]; /-> ⊢ (L n + 2 * R) ^ 3 = L n ^ 3 * (1 + 2 * R / L n) ^ 3 -/ field_simp
  rw [Stirling.log_stirlingSeq_formula, Real.log_div n1.ne' (by positivity), Real.log_exp] at hn
  --> hn : P * v * (1 + 2 * R / L n) ^ 3 + (Real.log ↑n.factorial - 1 / 2 * Real.log (2 * ↑n) - ↑n * (Real.log ↑n - 1)) / ↑n + Real.log (2 * ↑n) / (2 * ↑n) < Real.log z + Real.log v + 1 - b
  rw [e2]
  --> ⊢ P * (v * ↑n * (1 + 2 * R / L n) ^ 3) + … ≤ -(↑n * b)
  generalize (1 + 2 * R / L n) ^ 3 = q at *
  --> q : ℝ;  hn : P * v * q + … + Real.log (2 * ↑n) / (2 * ↑n) < Real.log z + Real.log v + 1 - b
  --> e2 : (L n + 2 * R) ^ 3 = v * ↑n * q
  --> ⊢ P * (v * ↑n * q) + (Real.log ↑n.factorial - ↑n * (Real.log z + Real.log v + Real.log ↑n)) ≤ -(↑n * b)
  generalize Real.log (2 * n) = w at *
  --> w : ℝ
  --> hn : P * v * q + (Real.log ↑n.factorial - 1 / 2 * w - ↑n * (Real.log ↑n - 1)) / ↑n + w / (2 * ↑n) < Real.log z + Real.log v + 1 - b
  field_simp at hn
  --> hn : P * v * q * 2 * ↑n + (Real.log ↑n.factorial * 2 - w - 2 * ↑n * (Real.log ↑n - 1)) + w < 2 * ↑n * (Real.log z + Real.log v + 1 - b)
  linarith

end HS
end

/-! # Part C. Legendre kernels are positive definite, and integrals in bipolar coordinates. -/
noncomputable section
namespace HS
open Finset

/-- `l!` times the homogenised Legendre polynomial. -/
def Yr {R : Type*} [CommRing R] (u w : R) : ℕ → R
  | 0 => 1
  | 1 => u
  | l + 2 => (2 * l + 3) * u * Yr u w (l + 1) - (l + 1) ^ 2 * w * Yr u w l

lemma Yr_map {R T : Type*} [CommRing R] [CommRing T] (f : R →+* T) (u w : R) (l : ℕ) :
    f (Yr u w l) = Yr (f u) (f w) l := by
  induction l using Nat.twoStepInduction with
  --> ⊢ f (Yr u w 0) = Yr (f u) (f w) 0
  | zero => simp [Yr]
  --> ⊢ f (Yr u w 1) = Yr (f u) (f w) 1
  | one => simp [Yr]
  --> h0 : f (Yr u w l) = Yr (f u) (f w) l;  h1 : f (Yr u w (l + 1)) = Yr (f u) (f w) (l + 1)
  --> ⊢ f (Yr u w (l + 2)) = Yr (f u) (f w) (l + 2)
  | more l h0 h1 => simp [Yr, h0, h1, map_ofNat]

lemma Yr_diag (u : ℝ) (l : ℕ) : Yr u (u * u) l = l.factorial * u ^ l := by
  induction l using Nat.twoStepInduction with
  --> ⊢ Yr u (u * u) 0 = ↑(Nat.factorial 0) * u ^ 0
  | zero => simp [Yr]
  --> ⊢ Yr u (u * u) 1 = ↑(Nat.factorial 1) * u ^ 1
  | one => simp [Yr]
  --> h0 : Yr u (u * u) l = ↑l.factorial * u ^ l
  --> h1 : Yr u (u * u) (l + 1) = ↑(l + 1).factorial * u ^ (l + 1)
  --> ⊢ Yr u (u * u) (l + 2) = ↑(l + 2).factorial * u ^ (l + 2)
  | more l h0 h1 => simp [Yr, h0, h1, Nat.factorial_succ]; /-> ⊢ (2 * ↑l + 3) * u * ((↑l + 1) * ↑l.factorial * u ^ (l + 1)) - (↑l + 1) ^ 2 * (u * u) * (↑l.factorial * u ^ l) = (↑l + 1 + 1) * ((↑l + 1) * ↑l.factorial) * u ^ (l + 2) -/ ring

section legendre
open MvPolynomial
abbrev P3 := MvPolynomial (Fin 3) ℝ

lemma pd_comm (i j : Fin 3) (p : P3) : pderiv i (pderiv j p) = pderiv j (pderiv i p) := by
  induction p using MvPolynomial.induction_on with
  | C a => simp
  | add p q h k => simp [h, k]
  | mul_X p n h =>
    have : ∀ i j, pderiv i (pderiv j (X n : P3)) = 0 := fun i j => by
      rw [pderiv_X, Pi.single_apply]; split_ifs <;> simp
    simp only [pderiv_mul, map_add, h, this]; ring

def lap (p : P3) : P3 := ∑ i, pderiv i (pderiv i p)
def lf (x : Space) : P3 := ∑ i, C (x i) * X i
def sqn : P3 := ∑ i, X i * X i
def dx (x : Space) (p : P3) : P3 := ∑ i, C (x i) * pderiv i p
def Zp (x : Space) (l : ℕ) : P3 := Yr (lf x) (C (∑ i, x i * x i) * sqn) l

lemma Zp_rec (x : Space) (l : ℕ) : Zp x (l + 2) =
    C (2 * l + 3 : ℝ) * (lf x * Zp x (l + 1)) - C ((l + 1) ^ 2 * ∑ i, x i * x i) * (sqn * Zp x l) := by
  simp only [Zp, Yr, map_add, map_mul, map_pow, map_natCast, map_ofNat, map_one]; /-> ⊢ (2 * ↑l + 3) * lf x * Yr (lf x) (C (∑ x_1, x.ofLp x_1 * x.ofLp x_1) * sqn) (l + 1) - (↑l + 1) ^ 2 * (C (∑ x_1, x.ofLp x_1 * x.ofLp x_1) * sqn) * Yr (lf x) (C (∑ x_1, x.ofLp x_1 * x.ofLp x_1) * sqn) l = (2 * ↑l + 3) * (lf x * Yr (lf x) (C (∑ x_1, x.ofLp x_1 * x.ofLp x_1) * sqn) (l + 1)) - (↑l + 1) ^ 2 * C (∑ x_1, x.ofLp x_1 * x.ofLp x_1) * (sqn * Yr (lf x) (C (∑ x_1, x.ofLp x_1 * x.ofLp x_1) * sqn) l) -/ ring

lemma Zp_hom (x : Space) (l : ℕ) : (Zp x l).IsHomogeneous l := by
  have a : (lf x).IsHomogeneous 1 := IsHomogeneous.sum _ _ _ fun i _ => isHomogeneous_C_mul_X _ _
  have b : sqn.IsHomogeneous 2 := IsHomogeneous.sum _ _ _ fun i _ => (isHomogeneous_X _ i).mul (isHomogeneous_X _ i)
  induction l using Nat.twoStepInduction with
  --> ⊢ IsHomogeneous (Zp x 0) 0
  | zero => exact isHomogeneous_one _ _
  --> ⊢ IsHomogeneous (Zp x 1) 1
  | one => exact a
  | more l h0 h1 =>
    --> h0 : IsHomogeneous (Zp x l) l;  h1 : IsHomogeneous (Zp x (l + 1)) (l + 1)
    --> ⊢ IsHomogeneous (Zp x (l + 2)) (l + 2)
    rw [Zp_rec, mul_comm (lf x), mul_comm sqn]
    --> ⊢ IsHomogeneous (C (2 * ↑l + 3) * (Zp x (l + 1) * lf x) - C ((↑l + 1) ^ 2 * ∑ i, x.ofLp i * x.ofLp i) * (Zp x l * sqn)) (l + 2)
    exact ((h1.mul a).C_mul _).sub ((h0.mul b).C_mul _)

lemma pd_lf (x : Space) (i : Fin 3) : pderiv i (lf x) = C (x i) := by simp [lf, Pi.single_apply]
lemma pd_sqn (i : Fin 3) : pderiv i sqn = X i + X i := by simp [sqn, Pi.single_apply, sum_add_distrib]

lemma Zp_dx (x : Space) (l : ℕ) : dx x (Zp x (l + 1)) = C ((l + 1) ^ 2 * ∑ i, x i * x i) * Zp x l := by
  have a : ∀ a b p q, dx x (C a * (lf x * p) - C b * (sqn * q)) =
      C a * (C (∑ i, x i * x i) * p + lf x * dx x p) - C b * (2 * lf x * q + sqn * dx x q) := by
    intro a b p q
    --> a b : ℝ;  p q : P3
    simp only [dx, map_sub, pderiv_mul, pd_lf, pd_sqn, pderiv_C]
    --> ⊢ ∑ x_1, C (x.ofLp x_1) * (0 * (lf x * p) + C a * (C (x.ofLp x_1) * p + lf x * (pderiv x_1) p) - (0 * (sqn * q) + C b * ((X x_1 + X x_1) * q + sqn * (pderiv x_1) q))) = C a * (C (∑ x_1, x.ofLp x_1 * x.ofLp x_1) * p + lf x * ∑ x_1, C (x.ofLp x_1) * (pderiv x_1) p) - C b * (2 * lf x * q + sqn * ∑ x_1, C (x.ofLp x_1) * (pderiv x_1) q)
    simp only [lf, Fin.sum_univ_three, map_add, map_mul]; ring
  have z : dx x (Zp x 1) = C (∑ i, x i * x i) := by simp [Zp, Yr, dx, pd_lf]
  induction l using Nat.twoStepInduction with
  --> ⊢ dx x (Zp x (0 + 1)) = C ((↑0 + 1) ^ 2 * ∑ i, x.ofLp i * x.ofLp i) * Zp x 0
  | zero => rw [z]; /-> ⊢ C (∑ i, x.ofLp i * x.ofLp i) = C ((↑0 + 1) ^ 2 * ∑ i, x.ofLp i * x.ofLp i) * Zp x 0 -/ simp [Zp, Yr]
  | one =>
    --> ⊢ dx x (Zp x (1 + 1)) = C ((↑1 + 1) ^ 2 * ∑ i, x.ofLp i * x.ofLp i) * Zp x 1
    rw [Zp_rec, a, z]
    --> ⊢ C (2 * ↑0 + 3) * (C (∑ i, x.ofLp i * x.ofLp i) * Zp x (0 + 1) + lf x * C (∑ i, x.ofLp i * x.ofLp i)) - C ((↑0 + 1) ^ 2 * ∑ i, x.ofLp i * x.ofLp i) * (2 * lf x * Zp x 0 + sqn * dx x (Zp x 0)) = …
    generalize (∑ i, x i * x i) = A
    --> A : ℝ
    --> ⊢ C (2 * ↑0 + 3) * (C A * Zp x (0 + 1) + lf x * C A) - C ((↑0 + 1) ^ 2 * A) * … = C ((↑1 + 1) ^ 2 * A) * Zp x 1
    simp [Zp, Yr, dx, map_ofNat]; /-> ⊢ 3 * (C A * lf x + lf x * C A) - C A * (2 * lf x) = (1 + 1) ^ 2 * C A * lf x -/ ring
  | more l h0 h1 =>
    --> h0 : dx x (Zp x (l + 1)) = C ((↑l + 1) ^ 2 * ∑ i, x.ofLp i * x.ofLp i) * Zp x l
    --> h1 : dx x (Zp x (l + 1 + 1)) = C ((↑(l + 1) + 1) ^ 2 * ∑ i, x.ofLp i * x.ofLp i) * Zp x (l + 1)
    --> ⊢ dx x (Zp x (l + 2 + 1)) = C ((↑(l + 2) + 1) ^ 2 * ∑ i, x.ofLp i * x.ofLp i) * Zp x (l + 2)
    rw [Zp_rec x (l + 1), a, h0, h1, Zp_rec]
    generalize (∑ i, x i * x i) = A
    --> A : ℝ
    --> ⊢ C (2 * ↑(l + 1) + 3) * (C A * (C (2 * ↑l + 3) * (lf x * Zp x (l + 1)) - C ((↑l + 1) ^ 2 * A) * (sqn * Zp x l)) + lf x * (C ((↑(l + 1) + 1) ^ 2 * A) * Zp x (l + 1))) - C ((↑(l + 1) + 1) ^ 2 * A) * (2 * lf x * Zp x (l + 1) + sqn * (C ((↑l + 1) ^ 2 * A) * Zp x l)) = C ((↑(l + 2) + 1) ^ 2 * A) * (C (2 * ↑l + 3) * (lf x * Zp x (l + 1)) - C ((↑l + 1) ^ 2 * A) * (sqn * Zp x l))
    push_cast
    --> ⊢ C (2 * (↑l + 1) + 3) * (… + lf x * (C ((↑l + 1 + 1) ^ 2 * A) * Zp x (l + 1))) - C ((↑l + 1 + 1) ^ 2 * A) * … = C ((↑l + 2 + 1) ^ 2 * A) * …
    simp only [map_add, map_mul, map_pow, map_natCast, map_ofNat, map_one]; /-> ⊢ (2 * (↑l + 1) + 3) * (C A * ((2 * ↑l + 3) * (lf x * Zp x (l + 1)) - (↑l + 1) ^ 2 * C A * (sqn * Zp x l)) + lf x * ((↑l + 1 + 1) ^ 2 * C A * Zp x (l + 1))) - (↑l + 1 + 1) ^ 2 * C A * (2 * lf x * Zp x (l + 1) + sqn * ((↑l + 1) ^ 2 * C A * Zp x l)) = (↑l + 2 + 1) ^ 2 * C A * ((2 * ↑l + 3) * (lf x * Zp x (l + 1)) - (↑l + 1) ^ 2 * C A * (sqn * Zp x l)) -/ ring

lemma Zp_lap (x : Space) (l : ℕ) : lap (Zp x l) = 0 := by
  have a : ∀ a b p q, lap (C a * (lf x * p) - C b * (sqn * q)) =
      C a * (2 * dx x p + lf x * lap p) - C b * (6 * q + 4 * ∑ i, X i * pderiv i q + sqn * lap q) := by
    intro a b p q
    --> a b : ℝ;  p : P3;  q : MvPolynomial (Fin 3) ℝ
    simp only [dx, lap, map_sub, map_add, map_zero, pderiv_mul, pd_lf, pd_sqn, pderiv_C, pderiv_X_self]
    simp only [Fin.sum_univ_three]; ring
  induction l using Nat.twoStepInduction with
  --> ⊢ lap (Zp x 0) = 0
  | zero => simp [Zp, Yr, lap]
  --> ⊢ lap (Zp x 1) = 0
  | one => simp [Zp, Yr, lap, pd_lf]
  | more l h0 h1 =>
    --> h0 : lap (Zp x l) = 0;  h1 : lap (Zp x (l + 1)) = 0  ⊢ lap (Zp x (l + 2)) = 0
    rw [Zp_rec, a, h0, h1, Zp_dx, (Zp_hom x l).sum_X_mul_pderiv]
    --> ⊢ C (2 * ↑l + 3) * (2 * (C ((↑l + 1) ^ 2 * ∑ i, x.ofLp i * x.ofLp i) * Zp x l) + lf x * 0) - C ((↑l + 1) ^ 2 * ∑ i, x.ofLp i * x.ofLp i) * (6 * Zp x l + 4 * l • Zp x l + sqn * 0) = 0
    generalize (∑ i, x i * x i) = A
    --> A : ℝ
    --> ⊢ C (2 * ↑l + 3) * (2 * (C ((↑l + 1) ^ 2 * A) * Zp x l) + lf x * 0) - C ((↑l + 1) ^ 2 * A) * … = 0
    simp only [map_add, map_mul, map_pow, map_natCast, map_ofNat, map_one, nsmul_eq_mul]; /-> ⊢ (2 * ↑l + 3) * (2 * ((↑l + 1) ^ 2 * C A * Zp x l) + lf x * 0) - (↑l + 1) ^ 2 * C A * (6 * Zp x l + 4 * (↑l * Zp x l) + sqn * 0) = 0 -/ ring

/-- The Fischer inner product in degree `l`. -/
def fis : ℕ → P3 →ₗ[ℝ] P3 → ℝ
  | 0 => LinearMap.pi fun q => coeff 0 q • lcoeff ℝ 0
  | l + 1 => LinearMap.pi fun q => ∑ i, LinearMap.proj (pderiv i q) ∘ₗ fis l ∘ₗ (pderiv i).toLinearMap

lemma fis0 (p q : P3) : fis 0 p q = coeff 0 p * coeff 0 q := by simp [fis, mul_comm]
lemma fis1 (l : ℕ) (p q : P3) : fis (l + 1) p q = ∑ i, fis l (pderiv i p) (pderiv i q) := by simp [fis]

lemma fis_X (l : ℕ) (i : Fin 3) (p q : P3) : fis (l + 1) (X i * p) q = (l + 1) * fis l p (pderiv i q) := by
  have a : ∀ l p q, fis (l + 1) (X i * p) q = fis l p (pderiv i q) + ∑ j, fis l (X i * pderiv j p) (pderiv j q) := by
    intro l p q
    simp only [fis1, pderiv_mul, map_add, Pi.add_apply, sum_add_distrib]
    --> ⊢ ∑ x, (fis l) ((pderiv x) (X i) * p) ((pderiv x) q) + ∑ x, (fis l) (X i * (pderiv x) p) ((pderiv x) q) = …
    rw [sum_eq_single_of_mem i (mem_univ _) fun j _ h => by simp [pderiv_X_of_ne h.symm]]
    --> ⊢ (fis l) ((pderiv i) (X i) * p) ((pderiv i) q) + … = …
    simp
  induction l generalizing p q with
  --> ⊢ (fis (0 + 1)) (X i * p) q = (↑0 + 1) * (fis 0) p ((pderiv i) q)
  | zero => rw [a]; /-> ⊢ (fis 0) p ((pderiv i) q) + ∑ j, (fis 0) (X i * (pderiv j) p) ((pderiv j) q) = (↑0 + 1) * (fis 0) p ((pderiv i) q) -/ simp [fis0, coeff_X_mul']
  --> ih : ∀ (p q : P3), (fis (l + 1)) (X i * p) q = (↑l + 1) * (fis l) p ((pderiv i) q)
  --> ⊢ (fis (l + 1 + 1)) (X i * p) q = (↑(l + 1) + 1) * (fis (l + 1)) p ((pderiv i) q)
  | succ l ih => rw [a]; simp only [ih, pd_comm i, ← mul_sum, ← fis1]; push_cast; /-> ⊢ (fis (l + 1)) p ((pderiv i) q) + (↑l + 1) * (fis (l + 1)) p ((pderiv i) q) = (↑l + 1 + 1) * (fis (l + 1)) p ((pderiv i) q) -/ ring

lemma fis_rep (l : ℕ) : ∃ c : ℝ, 0 < c ∧ ∀ x q, q.IsHomogeneous l → lap q = 0 → fis l (Zp x l) q = c * eval x q := by
  induction l with
  | zero =>
    --> ⊢ ∃ c, 0 < c ∧ ∀ (x : Space) (q : P3), IsHomogeneous q 0 → lap q = 0 → (fis 0) (Zp x 0) q = c * (eval x.ofLp) q
    refine ⟨1, one_pos, fun x q h _ => ?_⟩
    --> x : Space;  q : P3;  h : IsHomogeneous q 0;  x✝ : lap q = 0
    --> ⊢ (fis 0) (Zp x 0) q = 1 * (eval x.ofLp) q
    rw [totalDegree_eq_zero_iff_eq_C.1 (Nat.le_zero.1 h.totalDegree_le)]
    --> ⊢ (fis 0) (Zp x 0) (C (coeff 0 q)) = 1 * (eval x.ofLp) (C (coeff 0 q))
    simp [fis0, Zp, Yr]
  | succ l ih =>
    --> ih : ∃ c, 0 < c ∧ ∀ (x : Space) (q : P3), IsHomogeneous q l → lap q = 0 → (fis l) (Zp x l) q = c * (eval x.ofLp) q
    --> ⊢ ∃ c, 0 < c ∧ ∀ (x : Space) (q : P3), IsHomogeneous q (l + 1) → lap q = 0 → (fis (l + 1)) (Zp x (l + 1)) q = c * (eval x.ofLp) q
    obtain ⟨c, c0, ih⟩ := ih
    --> c : ℝ;  c0 : 0 < c
    --> ih : ∀ (x : Space) (q : P3), IsHomogeneous q l → lap q = 0 → (fis l) (Zp x l) q = c * (eval x.ofLp) q
    refine ⟨(2 * l + 1) * ((l + 1) * c * (l + 1)), by positivity, fun x q h hq => ?_⟩
    --> x : Space;  q : P3;  h : IsHomogeneous q (l + 1);  hq : lap q = 0
    --> ⊢ (fis (l + 1)) (Zp x (l + 1)) q = (2 * ↑l + 1) * ((↑l + 1) * c * (↑l + 1)) * (eval x.ofLp) q
    have a : fis (l + 1) (lf x * Zp x l) q = (l + 1) * c * ((l + 1) * eval x q) := by
      have e := congrArg (eval x) h.sum_X_mul_pderiv
      --> e : (eval x.ofLp) (∑ i, X i * (pderiv i) q) = (eval x.ofLp) ((l + 1) • q)
      simp at e
      --> e : ∑ x_1, x.ofLp x_1 * (eval x.ofLp) ((pderiv x_1) q) = (↑l + 1) * (eval x.ofLp) q
      simp only [lf, sum_mul, map_sum, Finset.sum_apply]
      --> ⊢ ∑ c, (fis (l + 1)) (C (x.ofLp c) * X c * Zp x l) q = (↑l + 1) * c * ((↑l + 1) * (eval x.ofLp) q)
      rw [← e, mul_sum]
      --> ⊢ … = ∑ i, (↑l + 1) * c * (x.ofLp i * (eval x.ofLp) ((pderiv i) q))
      refine sum_congr rfl fun i _ => ?_
      --> i : Fin 3;  x✝ : i ∈ univ
      --> ⊢ (fis (l + 1)) (C (x.ofLp i) * X i * Zp x l) q = (↑l + 1) * c * (x.ofLp i * (eval x.ofLp) ((pderiv i) q))
      rw [mul_assoc, C_mul', map_smul, Pi.smul_apply, fis_X, ih x _ h.pderiv]
      --> ⊢ x.ofLp i • ((↑l + 1) * (c * (eval x.ofLp) ((pderiv i) q))) = …
      · simp; /-> ⊢ x.ofLp i * … = … -/ ring
      --> ⊢ lap ((pderiv i) q) = 0
      · have := congrArg (pderiv i) hq
        --> this : (pderiv i) (lap q) = (pderiv i) 0
        simpa [lap, pd_comm i] using this
    cases l with
    --> ih : ∀ (x : Space) (q : P3), IsHomogeneous q 0 → lap q = 0 → (fis 0) (Zp x 0) q = c * (eval x.ofLp) q
    --> h : IsHomogeneous q (0 + 1)
    --> a : (fis (0 + 1)) (lf x * Zp x 0) q = (↑0 + 1) * c * ((↑0 + 1) * (eval x.ofLp) q)
    --> ⊢ (fis (0 + 1)) (Zp x (0 + 1)) q = (2 * ↑0 + 1) * ((↑0 + 1) * c * (↑0 + 1)) * (eval x.ofLp) q
    | zero => simpa [Zp, Yr] using a
    | succ l =>
      --> ih : ∀ (x : Space) (q : P3), IsHomogeneous q (l + 1) → lap q = 0 → (fis (l + 1)) (Zp x (l + 1)) q = c * (eval x.ofLp) q
      --> h : IsHomogeneous q (l + 1 + 1)
      --> a : (fis (l + 1 + 1)) (lf x * Zp x (l + 1)) q = (↑(l + 1) + 1) * c * ((↑(l + 1) + 1) * (eval x.ofLp) q)
      --> ⊢ (fis (l + 1 + 1)) (Zp x (l + 1 + 1)) q = (2 * ↑(l + 1) + 1) * ((↑(l + 1) + 1) * c * (↑(l + 1) + 1)) * (eval x.ofLp) q
      have b : fis (l + 1 + 1) (sqn * Zp x l) q = 0 := by
        have sy : ∀ l p q, fis l p q = fis l q p := by
          intro l; induction l with
          --> ⊢ ∀ (p q : P3), (fis 0) p q = (fis 0) q p
          | zero => simp [fis0, mul_comm]
          --> ih✝ : ∀ (x : Space) (q : P3), IsHomogeneous q (l✝ + 1) → lap q = 0 → (fis (l✝ + 1)) (Zp x (l✝ + 1)) q = c * (eval x.ofLp) q
          --> h : IsHomogeneous q (l✝ + 1 + 1)
          --> a : (fis (l✝ + 1 + 1)) (lf x * Zp x (l✝ + 1)) q = (↑(l✝ + 1) + 1) * c * ((↑(l✝ + 1) + 1) * (eval x.ofLp) q)
          --> ih : ∀ (p q : P3), (fis l) p q = (fis l) q p  ⊢ ∀ (p q : P3), (fis (l + 1)) p q = (fis (l + 1)) q p
          | succ l ih => intro p q; simp only [fis1]; /-> hq : lap q✝ = 0;  h : IsHomogeneous q✝ (l✝ + 1 + 1);  a : (fis (l✝ + 1 + 1)) (lf x * Zp x (l✝ + 1)) q✝ = (↑(l✝ + 1) + 1) * c * ((↑(l✝ + 1) + 1) * (eval x.ofLp) q✝);  p : P3  ⊢ ∑ i, (fis l) ((pderiv i) p) ((pderiv i) q) = ∑ i, (fis l) ((pderiv i) q) ((pderiv i) p) -/ exact sum_congr rfl fun _ _ => ih _ _
        simp only [sqn, sum_mul, map_sum, Finset.sum_apply, mul_assoc, fis_X, ← mul_sum, sy l (Zp x l)]
        --> ⊢ (↑(l + 1) + 1) * ((↑l + 1) * ∑ i, (fis l) ((pderiv i) ((pderiv i) q)) (Zp x l)) = 0
        rw [← Finset.sum_apply, ← map_sum, ← lap, hq]; /-> ⊢ (↑(l + 1) + 1) * ((↑l + 1) * (fis l) 0 (Zp x l)) = 0 -/ simp
      rw [Zp_rec, map_sub, C_mul', C_mul', map_smul, map_smul]
      --> ⊢ ((2 * ↑l + 3) • (fis (l + 1 + 1)) (lf x * Zp x (l + 1)) - ((↑l + 1) ^ 2 * ∑ i, x.ofLp i * x.ofLp i) • (fis (l + 1 + 1)) (sqn * Zp x l)) q = …
      simp only [Pi.sub_apply, Pi.smul_apply, a, b, smul_eq_mul]; push_cast; /-> ⊢ (2 * ↑l + 3) * ((↑l + 1 + 1) * c * ((↑l + 1 + 1) * (eval x.ofLp) q)) - ((↑l + 1) ^ 2 * ∑ x_1, x.ofLp x_1 * x.ofLp x_1) * 0 = (2 * (↑l + 1) + 1) * ((↑l + 1 + 1) * c * (↑l + 1 + 1)) * (eval x.ofLp) q -/ ring

lemma fis_feat (l : ℕ) : ∃ (ι : Type) (_ : Fintype ι) (φ : ι → P3 →ₗ[ℝ] ℝ), ∀ p q, fis l p q = ∑ w, φ w p * φ w q := by
  induction l with
  --> ⊢ ∃ ι x φ, ∀ (p q : P3), (fis 0) p q = ∑ w, (φ w) p * (φ w) q
  | zero => exact ⟨Unit, inferInstance, fun _ => lcoeff ℝ 0, by simp [fis0]⟩
  | succ l ih =>
    --> ih : ∃ ι x φ, ∀ (p q : P3), (fis l) p q = ∑ w, (φ w) p * (φ w) q
    --> ⊢ ∃ ι x φ, ∀ (p q : P3), (fis (l + 1)) p q = ∑ w, (φ w) p * (φ w) q
    obtain ⟨ι, _, φ, h⟩ := ih
    --> ι : Type;  w✝ : Fintype ι;  φ : ι → P3 →ₗ[ℝ] ℝ
    --> h : ∀ (p q : P3), (fis l) p q = ∑ w, (φ w) p * (φ w) q
    exact ⟨Fin 3 × ι, inferInstance, fun w => φ w.2 ∘ₗ (pderiv w.1).toLinearMap, by simp [fis1, h, Fintype.sum_prod_type]⟩

lemma Zp_cont (l : ℕ) : ∀ φ : P3 →ₗ[ℝ] ℝ, Continuous fun x => φ (Zp x l) := by
  induction l using Nat.twoStepInduction with
  --> ⊢ ∀ (φ : P3 →ₗ[ℝ] ℝ), Continuous fun x => φ (Zp x 0)
  | zero => intro φ; simp only [Zp, Yr]; /-> φ : P3 →ₗ[ℝ] ℝ  ⊢ Continuous fun x => φ 1 -/ fun_prop
  --> ⊢ ∀ (φ : P3 →ₗ[ℝ] ℝ), Continuous fun x => φ (Zp x 1)
  | one => intro φ; simp only [Zp, Yr, lf, C_mul', map_sum, map_smul]; /-> φ : P3 →ₗ[ℝ] ℝ  ⊢ Continuous fun x => ∑ x_1, x.ofLp x_1 • φ (X x_1) -/ fun_prop
  | more l h0 h1 =>
    --> h0 : ∀ (φ : P3 →ₗ[ℝ] ℝ), Continuous fun x => φ (Zp x l)
    --> h1 : ∀ (φ : P3 →ₗ[ℝ] ℝ), Continuous fun x => φ (Zp x (l + 1))
    --> ⊢ ∀ (φ : P3 →ₗ[ℝ] ℝ), Continuous fun x => φ (Zp x (l + 2))
    intro φ
    --> φ : P3 →ₗ[ℝ] ℝ
    have a : Continuous fun x => φ (sqn * Zp x l) := h0 (φ ∘ₗ LinearMap.mulLeft ℝ sqn)
    have b : ∀ i, Continuous fun x => φ (X i * Zp x (l + 1)) := fun i => h1 (φ ∘ₗ LinearMap.mulLeft ℝ (X i))
    simp only [Zp_rec, lf, sum_mul, C_mul', smul_mul_assoc, φ.map_sub, φ.map_smul, map_sum φ, smul_eq_mul]
    --> ⊢ Continuous fun x => (2 * ↑l + 3) * ∑ x_1, x.ofLp x_1 * φ (X x_1 * Zp x (l + 1)) - ((↑l + 1) ^ 2 * ∑ x_1, x.ofLp x_1 * x.ofLp x_1) * φ (sqn * Zp x l)
    exact (continuous_const.mul (continuous_finsetSum _ fun i _ => Continuous.mul (by fun_prop) (b i))).sub
      (Continuous.mul (by fun_prop) a)

/-- `(ab)^l P_l(cos)` in terms of the three sides. -/
def QQ (l : ℕ) (a b t : ℝ) : ℝ := Yr ((a ^ 2 + b ^ 2 - t ^ 2) / 2) (a ^ 2 * b ^ 2) l / l.factorial

lemma features (l : ℕ) : ∃ (ι : Type) (_ : Fintype ι) (φ : ι → Space → ℝ), (∀ w, Continuous (φ w)) ∧
    ∀ x y, ∑ w, φ w x * φ w y = QQ l ‖x‖ ‖y‖ ‖y - x‖ := by
  obtain ⟨ι, _, φ, h⟩ := fis_feat l
  --> ι : Type;  w✝ : Fintype ι;  φ : ι → P3 →ₗ[ℝ] ℝ
  --> h : ∀ (p q : P3), (fis l) p q = ∑ w, (φ w) p * (φ w) q
  obtain ⟨c, c0, hc⟩ := fis_rep l
  --> c : ℝ;  c0 : 0 < c
  --> hc : ∀ (x : Space) (q : P3), IsHomogeneous q l → lap q = 0 → (fis l) (Zp x l) q = c * (eval x.ofLp) q
  refine ⟨ι, inferInstance, fun w x => φ w (Zp x l) / Real.sqrt (c * l.factorial),
    fun w => (Zp_cont l _).div_const _, fun x y => ?_⟩
  --> x y : Space
  --> ⊢ ∑ w, (fun w x => (φ w) (Zp x l) / √(c * ↑l.factorial)) w x * (fun w x => (φ w) (Zp x l) / √(c * ↑l.factorial)) w y = QQ l ‖x‖ ‖y‖ ‖y - x‖
  simp only [div_mul_div_comm, ← sum_div]
  --> ⊢ (∑ i, (φ i) (Zp x l) * (φ i) (Zp y l)) / (√(c * ↑l.factorial) * √(c * ↑l.factorial)) = QQ l ‖x‖ ‖y‖ ‖y - x‖
  rw [← h, hc x _ (Zp_hom y l) (Zp_lap y l), Real.mul_self_sqrt (by positivity), mul_div_mul_left _ _ c0.ne', Zp, Yr_map, QQ]
  --> ⊢ Yr ((eval x.ofLp) (lf y)) ((eval x.ofLp) (C (∑ i, y.ofLp i * y.ofLp i) * sqn)) l / ↑l.factorial = Yr ((‖x‖ ^ 2 + ‖y‖ ^ 2 - ‖y - x‖ ^ 2) / 2) (‖x‖ ^ 2 * ‖y‖ ^ 2) l / ↑l.factorial
  congr 2 <;> simp [lf, sqn, EuclideanSpace.real_norm_sq_eq, Fin.sum_univ_three] <;> ring
end legendre

lemma QQ_diag (l : ℕ) (a : ℝ) : QQ l a a 0 = a ^ (2 * l) := by
  rw [QQ, show (a ^ 2 + a ^ 2 - 0 ^ 2) / 2 = a ^ 2 by ring, Yr_diag, pow_mul]; /-> ⊢ ↑l.factorial * (a ^ 2) ^ l / ↑l.factorial = (a ^ 2) ^ l -/ field_simp
lemma QQ_zero (l : ℕ) (a : ℝ) : QQ l 0 a a = 0 ^ l := by
  rw [QQ, show (0 ^ 2 + a ^ 2 - a ^ 2) / 2 = 0 by ring, show 0 ^ 2 * a ^ 2 = 0 * 0 by ring, Yr_diag]; /-> ⊢ ↑l.factorial * 0 ^ l / ↑l.factorial = 0 ^ l -/ field_simp

section bipolar
open ENNReal (ofReal)
open Real (pi)

lemma sq_subst {c : ℝ} (hc : 0 ≤ c) (d : ℝ) (h : ℝ → ENNReal) :
    ∫⁻ a in Set.Ioi c, ofReal (2 * a) * h (a ^ 2 + d) = ∫⁻ s in Set.Ioi (c ^ 2 + d), h s := by
  have im : (fun a => a ^ 2 + d) '' Set.Ioi c = Set.Ioi (c ^ 2 + d) := by
    ext s; simp only [Set.mem_image, Set.mem_Ioi]
    --> s : ℝ  ⊢ (∃ x, c < x ∧ x ^ 2 + d = s) ↔ c ^ 2 + d < s
    refine ⟨fun ⟨a, h, e⟩ => by nlinarith, fun h => ⟨√(s - d), Real.lt_sqrt_of_sq_lt (by linarith), ?_⟩⟩
    --> h : c ^ 2 + d < s  ⊢ √(s - d) ^ 2 + d = s
    rw [Real.sq_sqrt (by nlinarith)]; /-> ⊢ s - d + d = s -/ ring
  rw [← im, lintegral_image_eq_lintegral_abs_deriv_mul measurableSet_Ioi (f' := fun a => 2 * a)
    (fun a _ => by simpa using ((hasDerivAt_pow 2 a).add_const d).hasDerivWithinAt)
    (fun a (ha : c < a) b (hb : c < b) (e : a ^ 2 + d = b ^ 2 + d) => by nlinarith)]
  --> ⊢ … = ∫⁻ (x : ℝ) in Set.Ioi c, ofReal |2 * x| * h (x ^ 2 + d)
  exact setLIntegral_congr_fun measurableSet_Ioi fun a (ha : c < a) => by rw [abs_of_pos (by linarith)]

lemma plane (h : ℝ → ENNReal) (hh : Measurable h) (u : ℝ) :
    ∫⁻ y : ℝ × ℝ, h (y.1 ^ 2 + y.2 ^ 2 + u ^ 2) = ofReal pi * ∫⁻ a in Set.Ioi |u|, ofReal (2 * a) * h (a ^ 2) := by
  have e := sq_subst (abs_nonneg u) 0 h
  --> e : ∫⁻ (a : ℝ) in Set.Ioi |u|, ofReal (2 * a) * h (a ^ 2 + 0) = ∫⁻ (s : ℝ) in Set.Ioi (|u| ^ 2 + 0), h s
  have e' := sq_subst le_rfl (u ^ 2) h
  --> e' : ∫⁻ (a : ℝ) in Set.Ioi 0, ofReal (2 * a) * h (a ^ 2 + u ^ 2) = ∫⁻ (s : ℝ) in Set.Ioi (0 ^ 2 + u ^ 2), h s
  simp only [add_zero, sq_abs] at e
  --> e : ∫⁻ (a : ℝ) in Set.Ioi |u|, ofReal (2 * a) * h (a ^ 2) = ∫⁻ (s : ℝ) in Set.Ioi (u ^ 2), h s
  rw [show (0 : ℝ) ^ 2 + u ^ 2 = u ^ 2 by ring] at e'
  --> e' : ∫⁻ (a : ℝ) in Set.Ioi 0, ofReal (2 * a) * h (a ^ 2 + u ^ 2) = ∫⁻ (s : ℝ) in Set.Ioi (u ^ 2), h s
  rw [e, ← e', ← lintegral_comp_polarCoord_symm]
  --> ⊢ ∫⁻ (p : ℝ × ℝ) in polarCoord.target, ofReal p.1 • h ((↑polarCoord.symm p).1 ^ 2 + (↑polarCoord.symm p).2 ^ 2 + u ^ 2) = ofReal Real.pi * ∫⁻ (a : ℝ) in Set.Ioi 0, ofReal (2 * a) * h (a ^ 2 + u ^ 2)
  simp only [polarCoord_symm_apply, mul_pow, ← mul_add, Real.cos_sq_add_sin_sq, mul_one, polarCoord_target]
  --> ⊢ ∫⁻ (p : ℝ × ℝ) in Set.Ioi 0 ×ˢ Set.Ioo (-Real.pi) Real.pi, ofReal p.1 • h (p.1 ^ 2 + u ^ 2) = …
  rw [Measure.volume_eq_prod, setLIntegral_prod _ (by fun_prop), ← lintegral_const_mul' _ _ (by simp)]
  --> ⊢ ∫⁻ (x : ℝ) in Set.Ioi 0, ∫⁻ (y : ℝ) in Set.Ioo (-Real.pi) Real.pi, ofReal (x, y).1 • h ((x, y).1 ^ 2 + u ^ 2) = ∫⁻ (a : ℝ) in Set.Ioi 0, ofReal Real.pi * (ofReal (2 * a) * h (a ^ 2 + u ^ 2))
  congr 1; ext s
  --> s : ℝ
  --> ⊢ ∫⁻ (y : ℝ) in Set.Ioo (-Real.pi) Real.pi, ofReal (s, y).1 • h ((s, y).1 ^ 2 + u ^ 2) = ofReal Real.pi * (ofReal (2 * s) * h (s ^ 2 + u ^ 2))
  simp [← two_mul]; /-> ⊢ ofReal s * h (s ^ 2 + u ^ 2) * (2 * ofReal Real.pi) = ofReal Real.pi * (2 * ofReal s * h (s ^ 2 + u ^ 2)) -/ ring

lemma axial (Φ : ℝ × ℝ → ENNReal) (hΦ : Measurable Φ) (e : Space) (he : ‖e‖ = 1) :
    ∫⁻ x : Space, Φ (‖x‖ ^ 2, inner ℝ x e) =
      ofReal pi * ∫⁻ a, ofReal (2 * a) * ∫⁻ u in Set.Ioo (-a) a, Φ (a ^ 2, u) := by
  obtain ⟨R, hR⟩ : ∃ R : Space ≃ₗᵢ[ℝ] Space, R (EuclideanSpace.single 0 1) = e :=
    ⟨_, Submodule.reflection_sub (by simp [he])⟩
  rw [← R.measurePreserving.lintegral_comp (by fun_prop), ← hR]
  --> ⊢ ∫⁻ (a : Space), Φ (‖R a‖ ^ 2, inner ℝ (R a) (R (EuclideanSpace.single 0 1))) ∂volume = …
  simp only [R.norm_map, R.inner_map_map]
  --> ⊢ ∫⁻ (a : Space), Φ (‖a‖ ^ 2, inner ℝ a (EuclideanSpace.single 0 1)) ∂volume = …
  have mp := (((MeasurePreserving.id (volume : Measure ℝ)).prod (volume_preserving_finTwoArrow ℝ)).comp
    (volume_preserving_piFinSuccAbove (fun _ : Fin 3 => ℝ) 0)).comp (PiLp.volume_preserving_ofLp (Fin 3))
  --> mp : MeasurePreserving ((Prod.map id ⇑MeasurableEquiv.finTwoArrow ∘ ⇑(MeasurableEquiv.piFinSuccAbove (fun x => ℝ) 0)) ∘ WithLp.ofLp) volume (volume.prod volume)
  have e1 := mp.lintegral_comp (f := fun p => Φ (p.2.1 ^ 2 + p.2.2 ^ 2 + p.1 ^ 2, p.1)) (by fun_prop)
  refine Eq.trans ?_ (e1.trans ?_)
  · congr 1; ext x
    --> x : Space  ⊢ (long)
    simp [EuclideanSpace.real_norm_sq_eq, Fin.sum_univ_three, EuclideanSpace.inner_single_right, Fin.tail]
    --> ⊢ Φ (x.ofLp 0 ^ 2 + x.ofLp 1 ^ 2 + x.ofLp 2 ^ 2, x.ofLp 0) = Φ (x.ofLp 1 ^ 2 + x.ofLp 2 ^ 2 + x.ofLp 0 ^ 2, x.ofLp 0)
    ring_nf
  --> ⊢ ∫⁻ (b : ℝ × ℝ × ℝ), Φ (b.2.1 ^ 2 + b.2.2 ^ 2 + b.1 ^ 2, b.1) ∂volume.prod volume = …
  rw [lintegral_prod _ (by fun_prop)]
  --> ⊢ ∫⁻ (x : ℝ) (y : ℝ × ℝ), Φ ((x, y).2.1 ^ 2 + (x, y).2.2 ^ 2 + (x, y).1 ^ 2, (x, y).1) = …
  simp only [fun u => plane (fun s => Φ (s, u)) (by fun_prop) u]
  --> ⊢ ∫⁻ (x : ℝ), ofReal Real.pi * ∫⁻ (a : ℝ) in Set.Ioi |x|, ofReal (2 * a) * Φ (a ^ 2, x) = …
  rw [lintegral_const_mul' _ _ (by simp)]
  --> ⊢ ofReal Real.pi * ∫⁻ (a : ℝ), ∫⁻ (a_1 : ℝ) in Set.Ioi |a|, ofReal (2 * a_1) * Φ (a_1 ^ 2, a) = …
  congr 1
  --> ⊢ ∫⁻ (a : ℝ), ∫⁻ (a_1 : ℝ) in Set.Ioi |a|, ofReal (2 * a_1) * Φ (a_1 ^ 2, a) = ∫⁻ (a : ℝ), ofReal (2 * a) * ∫⁻ (u : ℝ) in Set.Ioo (-a) a, Φ (a ^ 2, u)
  simp only [← lintegral_const_mul' _ _ ENNReal.ofReal_ne_top]
  --> ⊢ … = ∫⁻ (a : ℝ), ∫⁻ (a_1 : ℝ) in Set.Ioo (-a) a, ofReal (2 * a) * Φ (a ^ 2, a_1)
  simp only [← lintegral_indicator measurableSet_Ioi, ← lintegral_indicator measurableSet_Ioo, Set.indicator_apply,
    Set.mem_Ioi, Set.mem_Ioo, ← abs_lt]
  --> ⊢ (∫⁻ (a : ℝ) (a_1 : ℝ), if |a| < a_1 then ofReal (2 * a_1) * Φ (a_1 ^ 2, a) else 0) = ∫⁻ (a : ℝ) (a_1 : ℝ), if |a_1| < a then ofReal (2 * a) * Φ (a ^ 2, a_1) else 0
  exact lintegral_lintegral_swap (Measurable.aemeasurable
    (Measurable.ite (measurableSet_lt (by fun_prop) (by fun_prop)) (by fun_prop) measurable_const))

lemma side_subst {a r : ℝ} (ha : 0 < a) (hr : 0 < r) (h : ℝ → ENNReal) :
    ∫⁻ u in Set.Ioo (-a) a, h √(a ^ 2 - 2 * r * u + r ^ 2) = ∫⁻ b in Set.Ioo |a - r| |a + r|, ofReal (b / r) * h b := by
  have im : (fun b => (a ^ 2 + r ^ 2 - b ^ 2) / (2 * r)) '' Set.Ioo |a - r| |a + r| = Set.Ioo (-a) a := by
    ext u; simp only [Set.mem_image, Set.mem_Ioo]
    --> u : ℝ  ⊢ (∃ x, (|a - r| < x ∧ x < |a + r|) ∧ (a ^ 2 + r ^ 2 - x ^ 2) / (2 * r) = u) ↔ -a < u ∧ u < a
    constructor
    --> ⊢ (∃ x, (|a - r| < x ∧ x < |a + r|) ∧ (a ^ 2 + r ^ 2 - x ^ 2) / (2 * r) = u) → -a < u ∧ u < a
    · rintro ⟨b, ⟨h1, h2⟩, rfl⟩
      --> b : ℝ;  h1 : |a - r| < b;  h2 : b < |a + r|
      --> ⊢ -a < (a ^ 2 + r ^ 2 - b ^ 2) / (2 * r) ∧ (a ^ 2 + r ^ 2 - b ^ 2) / (2 * r) < a
      rw [lt_div_iff₀ (by positivity), div_lt_iff₀ (by positivity)]
      --> ⊢ -a * (2 * r) < a ^ 2 + r ^ 2 - b ^ 2 ∧ a ^ 2 + r ^ 2 - b ^ 2 < a * (2 * r)
      constructor <;> nlinarith [sq_abs (a - r), sq_abs (a + r), abs_nonneg (a - r)]
    --> ⊢ -a < u ∧ u < a → ∃ x, (|a - r| < x ∧ x < |a + r|) ∧ (a ^ 2 + r ^ 2 - x ^ 2) / (2 * r) = u
    · rintro ⟨h1, h2⟩
      --> h1 : -a < u;  h2 : u < a
      refine ⟨√(a ^ 2 - 2 * r * u + r ^ 2), ⟨Real.lt_sqrt_of_sq_lt (by rw [sq_abs]; /-> ⊢ (a - r) ^ 2 < a ^ 2 - 2 * r * u + r ^ 2 -/ nlinarith),
        (Real.sqrt_lt' (by positivity)).2 (by rw [sq_abs]; nlinarith)⟩, ?_⟩
      --> ⊢ (a ^ 2 + r ^ 2 - √(a ^ 2 - 2 * r * u + r ^ 2) ^ 2) / (2 * r) = u
      rw [Real.sq_sqrt (by nlinarith [sq_nonneg (a - r)])]; field_simp; /-> ⊢ a ^ 2 + r ^ 2 - (a ^ 2 - r * 2 * u + r ^ 2) = r * 2 * u -/ ring
  have p : ∀ b ∈ Set.Ioo |a - r| |a + r|, 0 < b := fun b hb => (abs_nonneg _).trans_lt hb.1
  rw [← im, lintegral_image_eq_lintegral_abs_deriv_mul measurableSet_Ioo (f' := fun b => -(b / r))]
  --> ⊢ ∫⁻ (x : ℝ) in Set.Ioo |a - r| |a + r|, ofReal |(-(x / r))| * h √(a ^ 2 - 2 * r * ((a ^ 2 + r ^ 2 - x ^ 2) / (2 * r)) + r ^ 2) = …
  · refine setLIntegral_congr_fun measurableSet_Ioo fun b hb => ?_
    --> b : ℝ;  hb : b ∈ Set.Ioo |a - r| |a + r|
    --> ⊢ ofReal |(-(b / r))| * h √(a ^ 2 - 2 * r * ((a ^ 2 + r ^ 2 - b ^ 2) / (2 * r)) + r ^ 2) = ofReal (b / r) * h b
    have := p b hb
    --> this : 0 < b
    rw [abs_neg, abs_of_pos (by positivity)]
    --> ⊢ ofReal (b / r) * h √(a ^ 2 - 2 * r * ((a ^ 2 + r ^ 2 - b ^ 2) / (2 * r)) + r ^ 2) = ofReal (b / r) * h b
    congr 2
    --> ⊢ √(a ^ 2 - 2 * r * ((a ^ 2 + r ^ 2 - b ^ 2) / (2 * r)) + r ^ 2) = b
    rw [Real.sqrt_eq_iff_mul_self_eq_of_pos this]; field_simp; /-> ⊢ b ^ 2 = a ^ 2 - (a ^ 2 + r ^ 2 - b ^ 2) + r ^ 2 -/ ring
  --> ⊢ ∀ x ∈ Set.Ioo |a - r| |a + r|, HasDerivWithinAt (fun b => (a ^ 2 + r ^ 2 - b ^ 2) / (2 * r)) (-(x / r)) (Set.Ioo |a - r| |a + r|) x
  · intro b _
    --> b : ℝ;  a✝ : b ∈ Set.Ioo |a - r| |a + r|
    --> ⊢ HasDerivWithinAt (fun b => (a ^ 2 + r ^ 2 - b ^ 2) / (2 * r)) (-(b / r)) (Set.Ioo |a - r| |a + r|) b
    refine ((((hasDerivAt_pow 2 b).const_sub _).div_const _).congr_deriv ?_).hasDerivWithinAt
    --> ⊢ -(↑2 * b ^ (2 - 1)) / (2 * r) = -(b / r)
    simp; /-> ⊢ -(2 * b) / (2 * r) = -(b / r) -/ field_simp
  --> ⊢ Set.InjOn (fun b => (a ^ 2 + r ^ 2 - b ^ 2) / (2 * r)) (Set.Ioo |a - r| |a + r|)
  · intro b hb c hc e
    --> b : ℝ;  hb : b ∈ Set.Ioo |a - r| |a + r|;  c : ℝ;  hc : c ∈ Set.Ioo |a - r| |a + r|
    --> e : (fun b => (a ^ 2 + r ^ 2 - b ^ 2) / (2 * r)) b = (fun b => (a ^ 2 + r ^ 2 - b ^ 2) / (2 * r)) c
    --> ⊢ b = c
    have := p b hb; have := p c hc
    --> this✝ : 0 < b;  this : 0 < c
    field_simp at e; /-> e : a ^ 2 + r ^ 2 - b ^ 2 = a ^ 2 + r ^ 2 - c ^ 2 -/ nlinarith

def mono (A : ℝ) (i : ℕ) (a : ℝ) : ℝ := if a < A then a ^ i else 0
@[fun_prop] lemma mono_meas (A : ℝ) (i : ℕ) : Measurable (mono A i) :=
  Measurable.ite measurableSet_Iio (by fun_prop) measurable_const
lemma mono_nonneg (A : ℝ) (i : ℕ) {a : ℝ} (h : 0 ≤ a) : 0 ≤ mono A i a := by unfold mono; /-> ⊢ 0 ≤ if a < A then a ^ i else 0 -/ split_ifs <;> positivity

lemma lint_cut {f : ℝ → ℝ} (hf : Continuous f) {x y : ℝ} (h : x ≤ y) (B : ℝ) (h0 : ∀ b, x < b → 0 ≤ f b) :
    ∫⁻ b in Set.Ioo x y, (if b < B then ofReal (f b) else 0) = ofReal (∫ b in min x B..min y B, f b) := by
  have : Set.Iio B ∩ Set.Ioo x y = Set.Ioo (min x B) (min y B) := by ext; simp; /-> ⊢ x✝ < B ∧ x < x✝ ∧ x✝ < y ↔ (x < x✝ ∨ B < x✝) ∧ x✝ < y ∧ x✝ < B -/ grind
  rw [intervalIntegral.integral_of_le (by gcongr), integral_Ioc_eq_integral_Ioo, ofReal_integral_eq_lintegral_ofReal
    (hf.integrableOn_Icc.mono_set Set.Ioo_subset_Icc_self)
    (ae_restrict_of_forall_mem measurableSet_Ioo fun b hb => h0 b (this ▸ hb : b ∈ Set.Iio B ∩ Set.Ioo x y).2.1),
    ← this, ← setLIntegral_indicator measurableSet_Iio]
  --> ⊢ … = ∫⁻ (a : ℝ) in Set.Ioo x y, (Set.Iio B).indicator (fun x => ofReal (f x)) a ∂volume
  rfl

def side (A B : ℝ) (i j : ℕ) (s : ℝ) : ℝ := ∫ a in 0..A, a ^ i * min |a + s| B ^ j
def lensF (A B : ℝ) (i j : ℕ) (r : ℝ) : ℝ := 2 * pi / (j + 2) * (side A B (i + 1) (j + 2) r - side A B (i + 1) (j + 2) (-r))

lemma bipolar {A B : ℝ} (hA : 0 ≤ A) (hB : 0 ≤ B) (i j : ℕ) {v : Space} (hv : v ≠ 0) :
    ∫ x, mono A i ‖x‖ * mono B j ‖x - v‖ = lensF A B i j ‖v‖ / ‖v‖ := by
  have hr : 0 < ‖v‖ := norm_pos_iff.2 hv
  have e := axial (fun p => ofReal (mono A i √p.1) * ofReal (mono B j √(p.1 - 2 * ‖v‖ * p.2 + ‖v‖ ^ 2))) (by fun_prop)
    (‖v‖⁻¹ • v) (norm_smul_inv_norm hv)
  --> e : ∫⁻ (x : Space), ofReal (mono A i √(‖x‖ ^ 2, inner ℝ x (‖v‖⁻¹ • v)).1) * ofReal (mono B j √((‖x‖ ^ 2, inner ℝ x (‖v‖⁻¹ • v)).1 - 2 * ‖v‖ * (‖x‖ ^ 2, inner ℝ x (‖v‖⁻¹ • v)).2 + ‖v‖ ^ 2)) = ofReal Real.pi * ∫⁻ (a : ℝ), ofReal (2 * a) * ∫⁻ (u : ℝ) in Set.Ioo (-a) a, ofReal (mono A i √(a ^ 2, u).1) * ofReal (mono B j √((a ^ 2, u).1 - 2 * ‖v‖ * (a ^ 2, u).2 + ‖v‖ ^ 2))
  have e1 : ∀ x : Space, ‖x‖ ^ 2 - 2 * ‖v‖ * inner ℝ x (‖v‖⁻¹ • v) + ‖v‖ ^ 2 = ‖x - v‖ ^ 2 := fun x => by
    --> x : Space  ⊢ ‖x‖ ^ 2 - 2 * ‖v‖ * inner ℝ x (‖v‖⁻¹ • v) + ‖v‖ ^ 2 = ‖x - v‖ ^ 2
    rw [norm_sub_sq_real, inner_smul_right]; /-> ⊢ ‖x‖ ^ 2 - 2 * ‖v‖ * (‖v‖⁻¹ * inner ℝ x v) + ‖v‖ ^ 2 = ‖x‖ ^ 2 - 2 * inner ℝ x v + ‖v‖ ^ 2 -/ field_simp
  simp only [e1, Real.sqrt_sq (norm_nonneg _), ← ENNReal.ofReal_mul (mono_nonneg _ _ (norm_nonneg _))] at e
  --> e : ∫⁻ (x : Space), ofReal (mono A i ‖x‖ * mono B j ‖x - v‖) = ofReal Real.pi * ∫⁻ (a : ℝ), ofReal (2 * a) * ∫⁻ (u : ℝ) in Set.Ioo (-a) a, ofReal (mono A i √(a ^ 2)) * ofReal (mono B j √(a ^ 2 - 2 * ‖v‖ * u + ‖v‖ ^ 2))
  rw [integral_eq_lintegral_of_nonneg_ae (ae_of_all _ fun x => mul_nonneg (mono_nonneg _ _ (norm_nonneg _))
    (mono_nonneg _ _ (norm_nonneg _))) (Measurable.aestronglyMeasurable (by fun_prop)), e]
  --> ⊢ (ofReal Real.pi * ∫⁻ (a : ℝ), ofReal (2 * a) * ∫⁻ (u : ℝ) in Set.Ioo (-a) a, ofReal (mono A i √(a ^ 2)) * ofReal (mono B j √(a ^ 2 - 2 * ‖v‖ * u + ‖v‖ ^ 2))).toReal = lensF A B i j ‖v‖ / ‖v‖
  clear e e1
  generalize ‖v‖ = r at *
  --> r : ℝ;  hr : 0 < r
  --> ⊢ (ofReal Real.pi * ∫⁻ (a : ℝ), ofReal (2 * a) * ∫⁻ (u : ℝ) in Set.Ioo (-a) a, ofReal (mono A i √(a ^ 2)) * ofReal (mono B j √(a ^ 2 - 2 * r * u + r ^ 2))).toReal = lensF A B i j r / r
  let f : ℝ → ℝ := fun a => 2 / (r * (j + 2)) * (a ^ (i + 1) * (min |a + r| B ^ (j + 2) - min |a - r| B ^ (j + 2)))
  have le : ∀ a, 0 ≤ a → |a - r| ≤ |a + r| := fun a h => abs_le_abs (by linarith) (by linarith)
  have f0 : ∀ a, 0 ≤ a → 0 ≤ f a := fun a h =>
    mul_nonneg (by positivity) (mul_nonneg (by positivity) (sub_nonneg.2 (pow_le_pow_left₀ (by positivity)
      (min_le_min_right _ (le a h)) _)))
  have : ∫⁻ a, ofReal (2 * a) * ∫⁻ u in Set.Ioo (-a) a, ofReal (mono A i √(a ^ 2)) * ofReal (mono B j √(a ^ 2 - 2 * r * u + r ^ 2)) =
      ∫⁻ a in Set.Ioo 0 A, if a < A then ofReal (f a) else 0 := by
    rw [← lintegral_indicator measurableSet_Ioo]
    --> ⊢ … = ∫⁻ (a : ℝ), (Set.Ioo 0 A).indicator (fun a => if a < A then ofReal (f a) else 0) a
    congr 1; ext a
    --> a : ℝ
    --> ⊢ ofReal (2 * a) * ∫⁻ (u : ℝ) in Set.Ioo (-a) a, ofReal (mono A i √(a ^ 2)) * ofReal (mono B j √(a ^ 2 - 2 * r * u + r ^ 2)) = (Set.Ioo 0 A).indicator (fun a => if a < A then ofReal (f a) else 0) a
    rcases le_or_gt a 0 with h | h
    --> h : a ≤ 0
    · simp [h.not_gt]
    --> h : 0 < a
    rw [Real.sqrt_sq h.le]
    --> ⊢ ofReal (2 * a) * ∫⁻ (u : ℝ) in Set.Ioo (-a) a, ofReal (mono A i a) * … = …
    by_cases h' : a < A
    swap
    --> h' : ¬a < A
    · simp [mono, h']
    --> h' : a < A
    rw [lintegral_const_mul' _ _ (by simp), side_subst h hr fun b => ofReal (mono B j b),
      setLIntegral_congr_fun measurableSet_Ioo (g := fun b => if b < B then ofReal (b ^ (j + 1) / r) else 0),
      lint_cut (by fun_prop) (le a h.le) _ fun b hb => by have := (abs_nonneg _).trans hb.le; /-> b : ℝ;  hb : |a - r| < b;  this : 0 ≤ b  ⊢ 0 ≤ b ^ (j + 1) / r -/ positivity,
      Set.indicator_of_mem (by exact ⟨h, h'⟩), mono, if_pos h', if_pos h', ← ENNReal.ofReal_mul (by positivity),
      ← ENNReal.ofReal_mul (by positivity), intervalIntegral.integral_div, integral_pow]
    --> ⊢ ofReal (2 * a * (a ^ i * ((min |a + r| B ^ (j + 1 + 1) - min |a - r| B ^ (j + 1 + 1)) / (↑(j + 1) + 1) / r))) = ofReal (f a)
    · congr 1; simp only [f]; push_cast; field_simp; /-> ⊢ a * a ^ i * … * (↑j + 2) = (min |a + r| B ^ (j + 1 + 1) - min |a - r| B ^ (j + 1 + 1)) * (↑j + 1 + 1) * a ^ (i + 1) -/ ring
    --> ⊢ Set.EqOn (fun b => ofReal (b / r) * ofReal (mono B j b)) (fun b => if b < B then ofReal (b ^ (j + 1) / r) else 0) (Set.Ioo |a - r| |a + r|)
    · intro b hb
      --> b : ℝ;  hb : b ∈ Set.Ioo |a - r| |a + r|
      --> ⊢ (fun b => ofReal (b / r) * ofReal (mono B j b)) b = (fun b => if b < B then ofReal (b ^ (j + 1) / r) else 0) b
      have := (abs_nonneg _).trans hb.1.le
      --> this : 0 ≤ b
      simp only [mono]; split_ifs
      --> h✝ : b < B  ⊢ ofReal (b / r) * ofReal (b ^ j) = ofReal (b ^ (j + 1) / r)
      · rw [← ENNReal.ofReal_mul (by positivity)]; congr 1; /-> ⊢ b / r * b ^ j = b ^ (j + 1) / r -/ ring
      --> h✝ : ¬b < B  ⊢ ofReal (b / r) * ofReal 0 = 0
      · simp
  rw [this, lint_cut (by fun_prop) hA _ fun b hb => f0 b hb.le, min_self, min_eq_left hA, ENNReal.toReal_mul,
    ENNReal.toReal_ofReal Real.pi_pos.le, ENNReal.toReal_ofReal (intervalIntegral.integral_nonneg hA fun a h => f0 a h.1)]
  --> ⊢ Real.pi * ∫ (u : ℝ) in 0..A, f u = lensF A B i j r / r
  simp only [f, intervalIntegral.integral_const_mul, lensF, side, ← sub_eq_add_neg]
  --> ⊢ Real.pi * (2 / (r * (↑j + 2)) * ∫ (x : ℝ) in 0..A, x ^ (i + 1) * (min |x + r| B ^ (j + 2) - min |x - r| B ^ (j + 2))) = 2 * Real.pi / (↑j + 2) * ((∫ (a : ℝ) in 0..A, a ^ (i + 1) * min |a + r| B ^ (j + 2)) - ∫ (a : ℝ) in 0..A, a ^ (i + 1) * min |a - r| B ^ (j + 2)) / r
  rw [← intervalIntegral.integral_sub (Continuous.intervalIntegrable (by fun_prop) _ _) (Continuous.intervalIntegrable (by fun_prop) _ _)]
  --> ⊢ … = (2 * Real.pi / (↑j + 2) * ∫ (x : ℝ) in 0..A, x ^ (i + 1) * min |x + r| B ^ (j + 2) - x ^ (i + 1) * min |x - r| B ^ (j + 2)) / r
  simp only [← mul_sub]; /-> ⊢ … = (2 * Real.pi / (↑j + 2) * ∫ (x : ℝ) in 0..A, x ^ (i + 1) * (min |x + r| B ^ (j + 2) - min |x - r| B ^ (j + 2))) / r -/ field_simp

lemma ball_moment {A : ℝ} (hA : 0 ≤ A) (i : ℕ) : ∫ x : Space, mono A i ‖x‖ = 4 * pi * A ^ (i + 3) / (i + 3) := by
  have : ∀ y : ℝ, y ^ 2 * mono A i y = (Set.Iio A).indicator (fun y => y ^ (i + 2)) y := fun y => by
    --> y : ℝ  ⊢ y ^ 2 * mono A i y = (Set.Iio A).indicator (fun y => y ^ (i + 2)) y
    simp only [mono, Set.indicator_apply, Set.mem_Iio]; /-> ⊢ (y ^ 2 * if y < A then y ^ i else 0) = if y < A then y ^ (i + 2) else 0 -/ split_ifs <;> ring
  rw [integral_fun_norm_addHaar]
  --> ⊢ Module.finrank ℝ Space • volume.real (Metric.ball 0 1) • ∫ (y : ℝ) in Set.Ioi 0, y ^ (Module.finrank ℝ Space - 1) • mono A i y = …
  simp only [finrank_euclideanSpace_fin, smul_eq_mul, this, setIntegral_indicator measurableSet_Iio, Set.Ioi_inter_Iio]
  --> ⊢ 3 • (volume.real (Metric.ball 0 1) * ∫ (y : ℝ) in Set.Ioo 0 A, y ^ (i + 2)) = …
  rw [← integral_Ioc_eq_integral_Ioo, ← intervalIntegral.integral_of_le hA, integral_pow, Measure.real,
    EuclideanSpace.volume_ball_fin_three, ENNReal.toReal_mul, ENNReal.toReal_ofReal (by positivity)]
  --> ⊢ 3 • ((ofReal 1 ^ 3).toReal * (Real.pi * 4 / 3) * ((A ^ (i + 2 + 1) - 0 ^ (i + 2 + 1)) / (↑(i + 2) + 1))) = …
  simp; /-> ⊢ 3 * (Real.pi * 4 / 3 * (A ^ (i + 2 + 1) / (↑i + 2 + 1))) = 4 * Real.pi * A ^ (i + 3) / (↑i + 3) -/ ring

lemma mono_int (A : ℝ) (i : ℕ) : Integrable fun x : Space => mono A i ‖x‖ := by
  have : (fun x : Space => mono A i ‖x‖) = (Metric.ball 0 A).indicator fun x => ‖x‖ ^ i := by
    ext; /-> x✝ : Space  ⊢ mono A i ‖x✝‖ = (Metric.ball 0 A).indicator (fun x => ‖x‖ ^ i) x✝ -/ simp [mono, Set.indicator]
  rw [this, integrable_indicator_iff Metric.isOpen_ball.measurableSet]
  --> ⊢ IntegrableOn (fun x => ‖x‖ ^ i) (Metric.ball 0 A) volume
  exact (ContinuousOn.integrableOn_compact (isCompact_closedBall _ _) (by fun_prop)).mono_set Metric.ball_subset_closedBall

lemma mono_int2 (A B : ℝ) (i j : ℕ) (v : Space) : Integrable fun x : Space => mono A i ‖x‖ * mono B j ‖x - v‖ := by
  refine (mono_int A i).mul_bdd (c := |B| ^ j) (Measurable.aestronglyMeasurable (by fun_prop)) (ae_of_all _ fun x => ?_)
  --> x : Space  ⊢ ‖mono B j ‖x - v‖‖ ≤ |B| ^ j
  unfold mono; split_ifs with h <;> simp
  --> h : ‖x - v‖ < B  ⊢ ‖x - v‖ ^ j ≤ |B| ^ j
  gcongr; /-> ⊢ ‖x - v‖ ≤ |B| -/ exact h.le.trans (le_abs_self _)
end bipolar

end HS
end

/-! # Part D. Polynomials as coefficient tables, and the soundness of the bisection. -/
noncomputable section
namespace HS
open Finset Numerics

def ev (n : ℕ) (x : ℝ) (c : ℕ → ℝ) : ℝ := ∑ i ∈ range n, c i * x ^ i
section ev
variable {n : ℕ} {x : ℝ} {c d : ℕ → ℝ}
lemma ev_zero : ev n x (fun _ => 0) = 0 := by simp [ev]
lemma ev_add : ev n x (fun i => c i + d i) = ev n x c + ev n x d := by simp [ev, add_mul, sum_add_distrib]
lemma ev_sub : ev n x (fun i => c i - d i) = ev n x c - ev n x d := by simp [ev, sub_mul]
lemma ev_neg : ev n x (fun i => -c i) = -ev n x c := by simp [ev]
lemma ev_left {k : ℝ} : ev n x (fun i => k * c i) = k * ev n x c := by simp [ev, mul_sum, mul_assoc]
lemma ev_right {k : ℝ} : ev n x (fun i => c i * k) = ev n x c * k := by simp only [mul_comm _ k, ev_left]
lemma ev_sum {s : Finset ℕ} {c : ℕ → ℕ → ℝ} : ev n x (fun i => ∑ u ∈ s, c u i) = ∑ u ∈ s, ev n x (c u) := by
  simp only [ev, sum_mul]; /-> ⊢ ∑ x_1 ∈ range n, ∑ i ∈ s, c i x_1 * x ^ x_1 = ∑ u ∈ s, ∑ i ∈ range n, c u i * x ^ i -/ exact sum_comm
lemma ev_ite {P : Prop} [Decidable P] : ev n x (fun i => if P then c i else d i) = if P then ev n x c else ev n x d := by
  split_ifs <;> rfl
lemma ev_comm {m : ℕ} {y : ℝ} {c : ℕ → ℕ → ℝ} :
    (ev n x fun i => ev m y fun j => c i j) = ev m y fun j => ev n x fun i => c i j := by
  show ev n x (fun i => ∑ j ∈ range m, c i j * y ^ j) = _
  --> ⊢ (ev n x fun i => ∑ j ∈ range m, c i j * y ^ j) = ev m y fun j => ev n x fun i => c i j
  simp only [ev_sum, ev_right]; /-> ⊢ ∑ x_1 ∈ range m, (ev n x fun i => c i x_1) * y ^ x_1 = ev m y fun j => ev n x fun i => c i j -/ rfl
lemma ev_single {e : ℕ} (h : e < n) {v : ℝ} : ev n x (fun i => if i = e then v else 0) = v * x ^ e := by simp [ev, h]
lemma ev_shift {m k : ℕ} (h : m + k ≤ n) (c : ℕ → ℝ) :
    ev n x (fun i => if m ≤ i ∧ i < m + k then c (i - m) else 0) = x ^ m * ev k x c := by
  have : (range n).filter (fun i => m ≤ i ∧ i < m + k) = Ico m (m + k) := by ext; simp; /-> ⊢ m ≤ a✝ → a✝ < m + k → a✝ < n -/ omega
  simp only [ev, ite_mul, zero_mul, ← sum_filter, this, sum_Ico_eq_sum_range, mul_sum, Nat.add_sub_cancel_left]
  --> ⊢ ∑ x_1 ∈ range k, c x_1 * x ^ (m + x_1) = ∑ i ∈ range k, x ^ m * (c i * x ^ i)
  exact sum_congr rfl fun _ _ => by ring
lemma ev_cut {k : ℕ} (h : k ≤ n) : ev n x (fun i => if i < k then c i else 0) = ev k x c := by
  simpa using ev_shift (x := x) (m := 0) (k := k) (n := n) (by omega) c
lemma ev_even {k : ℕ} (h : 2 * k ≤ n + 1) (c : ℕ → ℝ) :
    ev n x (fun i => if i % 2 = 0 ∧ i / 2 < k then c (i / 2) else 0) = ev k (x ^ 2) c := by
  simp only [ev, ite_mul, zero_mul, ← sum_filter]
  --> ⊢ ∑ a ∈ range n with a % 2 = 0 ∧ a / 2 < k, c (a / 2) * x ^ a = ∑ i ∈ range k, c i * (x ^ 2) ^ i
  symm
  --> ⊢ ∑ i ∈ range k, c i * (x ^ 2) ^ i = ∑ a ∈ range n with a % 2 = 0 ∧ a / 2 < k, c (a / 2) * x ^ a
  refine sum_nbij' (2 * ·) (· / 2) ?_ ?_ ?_ ?_ ?_ <;> simp [pow_mul] <;> omega
end ev

def ev3 (a b c : ℕ) (x y z : ℝ) (t : ℕ → ℕ → ℕ → ℝ) : ℝ := ev a x fun i => ev b y fun j => ev c z fun k => t i j k

lemma ev3_rot (a b c : ℕ) (x y z : ℝ) (t : ℕ → ℕ → ℕ → ℝ) :
    ev3 b c a y z x t = ev3 a b c x y z fun i j k => t j k i := by
  unfold ev3; rw [ev_comm (n := a)]; congr 1; ext j; /-> j : ℕ  ⊢ (ev c z fun j_1 => ev a x fun k => t j j_1 k) = ev a x fun i => ev c z fun k => (fun i j k => t j k i) i j k -/ exact ev_comm
lemma ev3_swap (a b c : ℕ) (x y z : ℝ) (t : ℕ → ℕ → ℕ → ℝ) :
    ev3 b a c y x z t = ev3 a b c x y z fun i j k => t j i k := ev_comm

/-- Evaluation in any basis. -/
def gv (n : ℕ) (φ c : ℕ → ℝ) : ℝ := ∑ i ∈ range n, c i * φ i
def gv3 (a b c : ℕ) (x y z : ℕ → ℝ) (t : ℕ → ℕ → ℕ → ℝ) : ℝ := gv a x fun i => gv b y fun j => gv c z fun k => t i j k

lemma gv_comm {n m : ℕ} {x y : ℕ → ℝ} {c : ℕ → ℕ → ℝ} :
    (gv n x fun i => gv m y fun j => c i j) = gv m y fun j => gv n x fun i => c i j := by
  simp only [gv, sum_mul, mul_right_comm _ (y _)]; /-> ⊢ ∑ x_1 ∈ range n, ∑ x_2 ∈ range m, c x_1 x_2 * x x_1 * y x_2 = ∑ x_1 ∈ range m, ∑ i ∈ range n, c i x_1 * x i * y x_1 -/ exact sum_comm
lemma gv3_rot (a b c : ℕ) (x y z : ℕ → ℝ) (t : ℕ → ℕ → ℕ → ℝ) :
    gv3 b c a y z x t = gv3 a b c x y z fun i j k => t j k i := by
  unfold gv3; rw [gv_comm (n := a)]; congr 1; ext j; /-> j : ℕ  ⊢ (gv c z fun j_1 => gv a x fun k => t j j_1 k) = gv a x fun i => gv c z fun k => (fun i j k => t j k i) i j k -/ exact gv_comm

def Ch (x : ℝ) : ℕ → ℝ
  | 0 => 1
  | 1 => x
  | n + 2 => 2 * x * Ch x (n + 1) - Ch x n

lemma Ch_le {x : ℝ} (h : |x| ≤ 1) (n : ℕ) : |Ch x n| ≤ 1 := by
  obtain ⟨t, rfl⟩ : ∃ t, Real.cos t = x := ⟨_, Real.cos_arccos (abs_le.1 h).1 (abs_le.1 h).2⟩
  --> ⊢ |Ch (Real.cos t) n| ≤ 1
  suffices Ch (Real.cos t) n = Real.cos (n * t) from this ▸ Real.abs_cos_le_one _
  --> ⊢ Ch (Real.cos t) n = Real.cos (↑n * t)
  induction n using Nat.twoStepInduction with
  --> ⊢ Ch (Real.cos t) 0 = Real.cos (↑0 * t)
  | zero => simp [Ch]
  --> ⊢ Ch (Real.cos t) 1 = Real.cos (↑1 * t)
  | one => simp [Ch]
  | more n h0 h1 =>
    --> h0 : Ch (Real.cos t) n = Real.cos (↑n * t);  h1 : Ch (Real.cos t) (n + 1) = Real.cos (↑(n + 1) * t)
    --> ⊢ Ch (Real.cos t) (n + 2) = Real.cos (↑(n + 2) * t)
    rw [Ch, h0, h1]; push_cast
    --> ⊢ 2 * Real.cos t * Real.cos ((↑n + 1) * t) - Real.cos (↑n * t) = Real.cos ((↑n + 2) * t)
    rw [show (n + 2) * t = (n + 1) * t + t by ring, show n * t = (n + 1) * t - t by ring, Real.cos_add, Real.cos_sub]; /-> ⊢ … - (Real.cos ((↑n + 1) * t) * Real.cos t + Real.sin ((↑n + 1) * t) * Real.sin t) = Real.cos ((↑n + 1) * t) * Real.cos t - Real.sin ((↑n + 1) * t) * Real.sin t -/ ring

/-- `f` is the value at `x` of the Chebyshev series `c` of degree `m`. -/
def Ser (x : ℝ) (m : ℕ) (c : ℕ → ℝ) (f : ℝ) : Prop := (∀ i, m < i → c i = 0) ∧ ∀ n, m < n → gv n (Ch x) c = f

section ser
variable {x f g : ℝ} {m k : ℕ} {c d : ℕ → ℝ}
lemma Ser.one : Ser x 0 (fun i => if 0 < i then 0 else 1) 1 :=
  ⟨fun _ h => if_pos h, fun n h => by simp [gv, Nat.pos_iff_ne_zero, h.ne', Ch]⟩
lemma Ser.mono (h : Ser x m c f) (e : m ≤ k) : Ser x k c f := ⟨fun i _ => h.1 i (by omega), fun i _ => h.2 i (by omega)⟩
lemma Ser.add (h : Ser x m c f) (h' : Ser x m d g) : Ser x m (fun i => c i + d i) (f + g) :=
  ⟨fun i e => by simp [h.1 i e, h'.1 i e], fun n e => by simp [← h.2 n e, ← h'.2 n e, gv, add_mul, sum_add_distrib]⟩
lemma Ser.mul (h : Ser x m c f) (a : ℝ) : Ser x m (fun i => a * c i) (a * f) :=
  ⟨fun i e => by simp [h.1 i e], fun n e => by simp [← h.2 n e, gv, mul_sum, mul_assoc]⟩
lemma Ser.congr (h : Ser x m c f) (e : ∀ i, d i = if m < i then 0 else c i) (e' : g = f) : Ser x m d g := by
  rwa [e', show d = c from funext fun i => (e i).trans (ite_eq_right_iff.2 fun k => (h.1 i k).symm)]
lemma Ser.X (h : Ser x m c f) :
    Ser x (m + 1) (fun i => (c (i + 1) + (if i = 0 then 0 else if i = 1 then 2 else 1 : ℕ) * c (i - 1)) / 2) (x * f) := by
  refine ⟨fun i e => by simp [h.1 (i + 1) (by omega), h.1 (i - 1) (by omega)], fun n e => ?_⟩
  --> n : ℕ;  e : m + 1 < n
  --> ⊢ (gv n (Ch x) fun i => (c (i + 1) + ↑(if i = 0 then 0 else if i = 1 then 2 else 1) * c (i - 1)) / 2) = x * f
  obtain ⟨n, rfl⟩ : ∃ k, n = k + 2 := ⟨n - 2, by omega⟩
  --> ⊢ (gv (n + 2) (Ch x) …) = x * f
  trans x * gv (n + 1) (Ch x) c + (c (n + 1) * Ch x n + c (n + 2) * Ch x (n + 1)) / 2
  --> ⊢ … = x * gv (n + 1) (Ch x) c + (c (n + 1) * Ch x n + c (n + 2) * Ch x (n + 1)) / 2
  · clear e
    induction n with
    --> ⊢ (gv (0 + 2) (Ch x) …) = x * gv (0 + 1) (Ch x) c + (c (0 + 1) * Ch x 0 + c (0 + 2) * Ch x (0 + 1)) / 2
    | zero => simp [gv, sum_range_succ, Ch]; /-> ⊢ c 1 / 2 + (c 2 + 2 * c 0) / 2 * x = x * c 0 + (c 1 + c 2 * x) / 2 -/ ring
    | succ n ih =>
      --> ih : (gv (n + 2) (Ch x) fun i => (c (i + 1) + ↑(if i = 0 then 0 else if i = 1 then 2 else 1) * c (i - 1)) / 2) = x * gv (n + 1) (Ch x) c + (c (n + 1) * Ch x n + c (n + 2) * Ch x (n + 1)) / 2
      --> ⊢ (gv (n + 1 + 2) (Ch x) …) = x * gv (n + 1 + 1) (Ch x) c + (c (n + 1 + 1) * Ch x (n + 1) + c (n + 1 + 2) * Ch x (n + 1 + 1)) / 2
      unfold gv at ih ⊢
      --> ih : ∑ i ∈ range (n + 2), (fun i => …) i * Ch x i = x * ∑ i ∈ range (n + 1), c i * Ch x i + …
      --> ⊢ ∑ i ∈ range (n + 1 + 2), (fun i => …) i * Ch x i = x * ∑ i ∈ range (n + 1 + 1), c i * Ch x i + …
      rw [sum_range_succ, ih, sum_range_succ _ (n + 1)]; simp [Ch]; /-> ⊢ x * ∑ i ∈ range (n + 1), c i * Ch x i + (c (n + 1) * Ch x n + c (n + 2) * Ch x (n + 1)) / 2 + (c (n + 2 + 1) + c (n + 1)) / 2 * (2 * x * Ch x (n + 1) - Ch x n) = x * (∑ i ∈ range (n + 1), c i * Ch x i + c (n + 1) * Ch x (n + 1)) + (c (n + 1 + 1) * Ch x (n + 1) + c (n + 1 + 2) * (2 * x * Ch x (n + 1) - Ch x n)) / 2 -/ ring
  --> ⊢ x * gv (n + 1) (Ch x) c + (c (n + 1) * Ch x n + c (n + 2) * Ch x (n + 1)) / 2 = x * f
  · rw [h.2 _ (by omega), h.1 (n + 1) (by omega), h.1 (n + 2) (by omega)]; /-> ⊢ x * f + (0 * Ch x n + 0 * Ch x (n + 1)) / 2 = x * f -/ simp

lemma power_ser (x : ℝ) (m : ℕ) : Ser x m (power m) (x ^ m) := by
  induction m with
  --> ⊢ Ser x 0 (power 0) (x ^ 0)
  | zero => exact Ser.one.congr (fun i => by rw [power]; split_ifs <;> simp_all) (by simp)
  --> ih : Ser x m (power m) (x ^ m)  ⊢ Ser x (m + 1) (power (m + 1)) (x ^ (m + 1))
  | succ m ih => exact ih.X.congr (fun i => by rw [power]; rfl) (by ring)

lemma rescale_ser (a h x : ℝ) (m : ℕ) : gv (m + 1) (Ch x) (rescale a h m) = (a + h * x) ^ m := by
  simp only [gv, rescale, sum_mul]
  --> ⊢ ∑ i ∈ range (m + 1), ∑ i_1 ∈ range (m + 1), ↑(m.choose i_1) * h ^ i_1 * a ^ (m - i_1) * power i_1 i * Ch x i = (a + h * x) ^ m
  rw [sum_comm, add_comm a, add_pow]
  --> ⊢ ∑ y ∈ range (m + 1), ∑ x_1 ∈ range (m + 1), ↑(m.choose y) * h ^ y * a ^ (m - y) * power y x_1 * Ch x x_1 = ∑ m_1 ∈ range (m + 1), (h * x) ^ m_1 * a ^ (m - m_1) * ↑(m.choose m_1)
  refine sum_congr rfl fun v hv => ?_
  --> v : ℕ;  hv : v ∈ range (m + 1)
  --> ⊢ ∑ x_1 ∈ range (m + 1), ↑(m.choose v) * h ^ v * a ^ (m - v) * power v x_1 * Ch x x_1 = (h * x) ^ v * a ^ (m - v) * ↑(m.choose v)
  simp only [mul_assoc _ (power _ _), ← mul_sum]
  --> ⊢ ↑(m.choose v) * h ^ v * a ^ (m - v) * ∑ i ∈ range (m + 1), power v i * Ch x i = …
  rw [← gv, (power_ser x v).2 _ (mem_range.1 hv)]; /-> ⊢ ↑(m.choose v) * h ^ v * a ^ (m - v) * x ^ v = (h * x) ^ v * a ^ (m - v) * ↑(m.choose v) -/ ring

lemma halve_ser (n w : ℕ) (x : ℝ) (m : ℕ) : Ser x m (halve n w m) (Ch (middle n w + ratio n * x) m) := by
  have z : Ser x 0 (halve n w 0) 1 := Ser.one.congr (fun i => by rw [halve]; split_ifs <;> simp_all) rfl
  induction m using Nat.twoStepInduction with
  --> ⊢ Ser x 0 (halve n w 0) (Ch (middle n w + ratio n * x) 0)
  | zero => exact z
  | one =>
    --> ⊢ Ser x 1 (halve n w 1) (Ch (middle n w + ratio n * x) 1)
    exact (((z.mono (by omega)).mul (middle n w)).add (z.X.mul (ratio n))).congr
      (fun i => by rw [halve]; congr 1; simp) (by simp [Ch])
  | more m h0 h1 =>
    --> h0 : Ser x m (halve n w m) (Ch (middle n w + ratio n * x) m)
    --> h1 : Ser x (m + 1) (halve n w (m + 1)) (Ch (middle n w + ratio n * x) (m + 1))
    --> ⊢ Ser x (m + 2) (halve n w (m + 2)) (Ch (middle n w + ratio n * x) (m + 2))
    exact (((((h1.mono (by omega)).mul (middle n w)).add (h1.X.mul (ratio n))).mul 2).add ((h0.mono (by omega)).mul (-1))).congr
      (fun i => by rw [halve]; congr 1; simp [sub_eq_add_neg]) (by rw [Ch]; /-> ⊢ 2 * (middle n w + ratio n * x) * Ch (middle n w + ratio n * x) (m + 1) - Ch (middle n w + ratio n * x) m = 2 * (middle n w * Ch (middle n w + ratio n * x) (m + 1) + ratio n * (x * Ch (middle n w + ratio n * x) (m + 1))) + -1 * Ch (middle n w + ratio n * x) m -/ ring)
end ser

lemma gv3_move (a b c : ℕ) (y z : ℕ → ℝ) (t : ℕ → ℕ → ℕ → ℝ) {φ ψ : ℕ → ℝ} {B : ℕ → ℕ → ℝ} (h : ∀ m, gv (m + 1) ψ (B m) = φ m) :
    gv3 b c a y z ψ (fun j k i => ∑ u ∈ range (a - i), B (i + u) i * t (i + u) j k) = gv3 a b c φ y z t := by
  refine Eq.trans ?_ (gv3_rot _ _ _ _ _ _ fun j k i => t i j k)
  --> ⊢ … = gv3 b c a y z φ fun j k i => t i j k
  unfold gv3; congr 1; ext j; congr 1; ext k
  --> j k : ℕ
  --> ⊢ (gv a ψ fun k_1 => (fun j k i => …) j k k_1) = gv a φ fun k_1 => (fun j k i => t i j k) j k k_1
  simp only [gv, ← h, sum_mul, mul_sum]
  --> ⊢ ∑ x ∈ range a, ∑ i ∈ range (a - x), B (x + i) x * t (x + i) j k * ψ x = ∑ x ∈ range a, ∑ i ∈ range (x + 1), t x j k * (B x i * ψ i)
  rw [← sum_range_diag_flip]
  --> ⊢ ∑ m ∈ range a, ∑ k_1 ∈ range (m + 1), B (k_1 + (m - k_1)) k_1 * t (k_1 + (m - k_1)) j k * ψ k_1 = …
  refine sum_congr rfl fun m _ => sum_congr rfl fun i hi => ?_
  --> m : ℕ;  x✝ : m ∈ range a;  i : ℕ;  hi : i ∈ range (m + 1)
  --> ⊢ B (i + (m - i)) i * t (i + (m - i)) j k * ψ i = t m j k * (B m i * ψ i)
  rw [Nat.add_sub_cancel' (mem_range_succ_iff.1 hi)]; /-> ⊢ B m i * t m j k * ψ i = t m j k * (B m i * ψ i) -/ ring

lemma gv_abs {n : ℕ} {x : ℝ} {c d : ℕ → ℝ} (hx : |x| ≤ 1) (h : ∀ i, |c i| ≤ d i) : |gv n (Ch x) c| ≤ ∑ i ∈ range n, d i :=
  (abs_sum_le_sum_abs _ _).trans (sum_le_sum fun i _ => by
    --> ⊢ |c i * Ch x i| ≤ d i
    rw [abs_mul]; /-> ⊢ |c i| * |Ch x i| ≤ d i -/ exact (mul_le_of_le_one_right (abs_nonneg _) (Ch_le hx i)).trans (h i))

def Dom (job : ℕ) (x y z : ℝ) : Prop := job = 1 → x ≤ y ∧ y ≤ z ∧ z ≤ x + y

abbrev Test := ℕ → ℕ → ℕ → (ℕ → ℕ → ℕ → ℝ) → ℝ → ℝ → ℝ → ℝ → ℝ → ℝ → ℝ → ℕ

def Sound (J : Prop) (P : ℝ → ℝ → ℝ → Prop) (T : Test) : Prop := ∀ a b c t e x f y g z h, T a b c t e x f y g z h = 0 →
  ∀ u v w, |u| ≤ 1 → |v| ≤ 1 → |w| ≤ 1 → (J → u < 1 ∧ v < 1 ∧ w < 1) →
    P (x + f * u) (y + g * v) (z + h * w) → e ≤ gv3 a b c (Ch u) (Ch v) (Ch w) t

def Away (J : Prop) (P : ℝ → ℝ → ℝ → Prop) (A : ℝ → ℝ → ℝ → ℝ → ℝ → ℝ → ℕ) : Prop := ∀ x f y g z h, A x f y g z h = 0 →
  ∀ u v w, |u| ≤ 1 → |v| ≤ 1 → |w| ≤ 1 → (J → u < 1 ∧ v < 1 ∧ w < 1) → ¬P (x + f * u) (y + g * v) (z + h * w)

lemma Away.rot {J P A} (H : Away J P A) : Away J (fun y z x => P x y z) fun y g z h x f => A x f y g z h :=
  fun _ _ _ _ _ _ h v w u hv hw hu j => H _ _ _ _ _ _ h u v w hu hv hw fun k => ⟨(j k).2.2, (j k).1, (j k).2.1⟩

lemma meets_away (job : ℕ) : Away (job = 1) (Dom job) (meets job) := by
  intro x f y g z h H u v w hu hv hw j hP
  --> x f y g z h : ℝ;  H : meets job x f y g z h = 0;  u v w : ℝ;  hu : |u| ≤ 1;  hv : |v| ≤ 1
  --> hw : |w| ≤ 1;  j : job = 1 → u < 1 ∧ v < 1 ∧ w < 1;  hP : Dom job (x + f * u) (y + g * v) (z + h * w)
  --> ⊢ False
  simp only [meets, ite_eq_left_iff, one_ne_zero, imp_false, not_not] at H
  --> H : job = 1 ∧ 0 < f ∧ 0 < g ∧ 0 < h ∧ (y + g ≤ x - f ∨ z + h ≤ y - g ∨ x + f + y + g ≤ z - h)
  obtain ⟨k, f0, g0, h0, H⟩ := H
  --> k : job = 1;  f0 : 0 < f;  g0 : 0 < g;  h0 : 0 < h
  --> H : y + g ≤ x - f ∨ z + h ≤ y - g ∨ x + f + y + g ≤ z - h
  have m : ∀ {f u : ℝ}, 0 < f → |u| ≤ 1 → u < 1 → -f ≤ f * u ∧ f * u < f := fun _ h _ => by
    --> hP : Dom job (x + f * u) (y + g * v) (z + h✝ * w);  h0 : 0 < h✝
    --> H : y + g ≤ x - f ∨ z + h✝ ≤ y - g ∨ x + f + y + g ≤ z - h✝;  x✝¹ : 0 < f✝;  h : |u✝| ≤ 1
    --> x✝ : u✝ < 1  ⊢ -f✝ ≤ f✝ * u✝ ∧ f✝ * u✝ < f✝
    have := (abs_le.1 h).1; /-> this : -1 ≤ u✝ -/ constructor <;> nlinarith
  rcases H with H | H | H <;> linarith [hP k, m f0 hu (j k).1, m g0 hv (j k).2.1, m h0 hw (j k).2.2]

def stepT (A : ℝ → ℝ → ℝ → ℝ → ℝ → ℝ → ℕ) (tol : ℝ) (T : Test) : Test := fun a b c t e x f y g z h =>
  let s := parts f a b c
  let split := fun w : ℕ =>
    let t' := fun j k i : ℕ => ∑ u ∈ range (if s = 2 then a - i else 1), zoom s w i u * t (i + u) j k
    let nm := fun i : ℕ => ∑ j ∈ range b, ∑ k ∈ range c, |t' j k i|
    let d := min a (max 2 (∑ i ∈ range a, if tol < ∑ u ∈ range (a - i), nm (i + u) then 1 else 0))
    T b c d t' (e + ∑ u ∈ range (a - d), nm (d + u)) y g z h (x + f * middle s w) (f * ratio s)
  ∑ w ∈ range s, if A (x + f * middle s w) (f * ratio s) y g z h = 0 then 0 else split w

def leafT (job : ℕ) (T : Test) : Test := fun a b c t e x f y g z h =>
  if 2 ≤ a ∧ 2 ≤ b ∧ 2 ≤ c ∧ leaf job (e + ∑ i ∈ range c, ∑ j ∈ range a, ∑ k ∈ range b, |t j k i|)
    (t 0 0 0) (t 1 0 0) (t 0 1 0) (t 0 0 1) x f y g z h = 0 then 0 else T a b c t e x f y g z h

lemma trunc {a b c d : ℕ} (hd : d ≤ a) {u v w : ℝ} (hu : |u| ≤ 1) (hv : |v| ≤ 1) (hw : |w| ≤ 1) (t : ℕ → ℕ → ℕ → ℝ) :
    gv3 b c d (Ch v) (Ch w) (Ch u) t ≤ gv3 b c a (Ch v) (Ch w) (Ch u) t + ∑ i ∈ range (a - d), ∑ j ∈ range b, ∑ k ∈ range c, |t j k (d + i)| := by
  obtain ⟨r, rfl⟩ := Nat.exists_eq_add_of_le hd
  --> r : ℕ;  hd : d ≤ d + r
  --> ⊢ gv3 b c d (Ch v) (Ch w) (Ch u) t ≤ gv3 b c (d + r) (Ch v) (Ch w) (Ch u) t + ∑ i ∈ range (d + r - d), …
  rw [gv3_rot, gv3_rot (d + r), gv3, gv3, gv, gv, sum_range_add, Nat.add_sub_cancel_left, add_assoc, ← sum_add_distrib]
  --> ⊢ ∑ i ∈ range d, (gv b (Ch v) fun j => gv c (Ch w) fun k => t j k i) * Ch u i ≤ ∑ x ∈ range d, (gv b (Ch v) fun j => gv c (Ch w) fun k => t j k x) * Ch u x + ∑ x ∈ range r, ((gv b (Ch v) fun j => gv c (Ch w) fun k => t j k (d + x)) * Ch u (d + x) + ∑ j ∈ range b, ∑ k ∈ range c, |t j k (d + x)|)
  refine le_add_of_nonneg_right (sum_nonneg fun i _ => neg_le_iff_add_nonneg.1 (abs_le.1 ?_).1)
  --> i : ℕ;  x✝ : i ∈ range r
  --> ⊢ |(gv b (Ch v) fun j => gv c (Ch w) fun k => t j k (d + i)) * Ch u (d + i)| ≤ ∑ j ∈ range b, ∑ k ∈ range c, |t j k (d + i)|
  rw [abs_mul]
  --> ⊢ |gv b (Ch v) …| * |Ch u (d + i)| ≤ …
  exact (mul_le_of_le_one_right (abs_nonneg _) (Ch_le hu _)).trans
    (gv_abs hv fun j => gv_abs hw fun k => le_rfl)

lemma Sound.step {J P A} {T : Test} (hA : Away J P A) (H : Sound J (fun y z x => P x y z) T) (tol : ℝ) :
    Sound J P (stepT A tol T) := by
  intro a b c t e x f y g z h h0 u v w hu0 hv hw hJ hP
  --> a b c : ℕ;  t : ℕ → ℕ → ℕ → ℝ;  e x f y g z h : ℝ;  h0 : stepT A tol T a b c t e x f y g z h = 0
  --> u v w : ℝ;  hu0 : |u| ≤ 1;  hv : |v| ≤ 1;  hw : |w| ≤ 1;  hJ : J → u < 1 ∧ v < 1 ∧ w < 1
  --> hP : P (x + f * u) (y + g * v) (z + h * w)  ⊢ e ≤ gv3 a b c (Ch u) (Ch v) (Ch w) t
  obtain ⟨k, hk, u, hu, hl, rfl⟩ : ∃ k ∈ range (parts f a b c), ∃ u', |u'| ≤ 1 ∧ (u < 1 → u' < 1) ∧
      u = middle (parts f a b c) k + ratio (parts f a b c) * u' := by
    have := abs_le.1 hu0
    --> this : -1 ≤ u ∧ u ≤ 1
    unfold parts; split_ifs
    --> h✝ : 1e-12 < f ∧ (a < 4 ∨ 3 * max b c ≤ 4 * a + 2)
    --> ⊢ ∃ k ∈ range 2, ∃ u', |u'| ≤ 1 ∧ (u < 1 → u' < 1) ∧ u = middle 2 k + ratio 2 * u'
    · rcases lt_or_ge u 0 with h | h
      --> h0 : stepT A tol T a b c t e x f y g z h✝¹ = 0;  hP : P (x + f * u) (y + g * v) (z + h✝¹ * w)
      --> h : u < 0
      · exact ⟨0, by simp, 2 * u + 1, abs_le.2 ⟨by linarith, by linarith⟩, fun _ => by linarith, by simp [middle, ratio]; /-> ⊢ u = -2⁻¹ + 2⁻¹ * (2 * u + 1) -/ ring⟩
      --> h0 : stepT A tol T a b c t e x f y g z h✝¹ = 0;  hP : P (x + f * u) (y + g * v) (z + h✝¹ * w)
      --> h : 0 ≤ u
      · exact ⟨1, by simp, 2 * u - 1, abs_le.2 ⟨by linarith, by linarith⟩, fun _ => by linarith, by simp [middle, ratio]; /-> ⊢ u = 1 - 2⁻¹ + 2⁻¹ * (2 * u - 1) -/ ring⟩
    --> h✝ : ¬(1e-12 < f ∧ (a < 4 ∨ 3 * max b c ≤ 4 * a + 2))
    --> ⊢ ∃ k ∈ range 1, ∃ u', |u'| ≤ 1 ∧ (u < 1 → u' < 1) ∧ u = middle 1 k + ratio 1 * u'
    · exact ⟨0, by simp, u, hu0, id, by simp [middle, ratio]⟩
  --> ⊢ e ≤ gv3 a b c (Ch (middle (parts f a b c) k + ratio (parts f a b c) * u)) (Ch v) (Ch w) t
  rw [mul_add, ← add_assoc, ← mul_assoc] at hP
  --> hP : P (x + f * middle (parts f a b c) k + f * ratio (parts f a b c) * u) (y + g * v) (z + h * w)
  have h1 := ite_eq_left_iff.1 (sum_eq_zero_iff.1 h0 k hk) fun h => hA _ _ _ _ _ _ h u v w hu hv hw
    (fun j => ⟨hl (hJ j).1, (hJ j).2⟩) hP
  --> h1 : (fun w => have t' := fun j k i => ∑ u ∈ range (if parts f a b c = 2 then a - i else 1), zoom (parts f a b c) w i u * t (i + u) j k; have nm := fun i => ∑ j ∈ range b, ∑ k ∈ range c, |t' j k i|; have d := min a (max 2 (∑ i ∈ range a, if tol < ∑ u ∈ range (a - i), nm (i + u) then 1 else 0)); T b c d t' (e + ∑ u ∈ range (a - d), nm (d + u)) y g z h (x + f * middle (parts f a b c) w) (f * ratio (parts f a b c))) k = 0
  have := (H _ _ _ _ _ _ _ _ _ _ _ h1 v w u hv hw hu (fun j => ⟨(hJ j).2.1, (hJ j).2.2, hl (hJ j).1⟩)
    hP).trans (trunc (min_le_left _ _) hu hv hw _)
  refine (le_of_add_le_add_right this).trans_eq ?_
  --> ⊢ (gv3 b c a (Ch v) (Ch w) (Ch u) fun j k_1 i => ∑ u ∈ range (if parts f a b c = 2 then a - i else 1), zoom (parts f a b c) k i u * t (i + u) j k_1) = …
  clear this h1 h0
  by_cases e : parts f a b c = 2
  --> e : parts f a b c = 2
  · simp only [zoom, if_pos e]; /-> ⊢ (gv3 b c a (Ch v) (Ch w) (Ch u) fun j k_1 i => ∑ x ∈ range (a - i), halve (parts f a b c) k (i + x) i * t (i + x) j k_1) = … -/ exact gv3_move _ _ _ _ _ _ fun m => (halve_ser _ k u m).2 _ m.lt_succ_self
  --> e : ¬parts f a b c = 2
  · simp only [zoom, middle, ratio, if_neg e, zero_add, one_mul, sum_range_one, add_zero]; /-> ⊢ (gv3 b c a (Ch v) (Ch w) (Ch u) fun j k i => t i j k) = gv3 a b c (Ch u) (Ch v) (Ch w) t -/ exact gv3_rot ..

lemma linear_part {a b c : ℕ} (ha : 2 ≤ a) (hb : 2 ≤ b) (hc : 2 ≤ c) {u v w : ℝ} (hu : |u| ≤ 1) (hv : |v| ≤ 1)
    (hw : |w| ≤ 1) (t : ℕ → ℕ → ℕ → ℝ) :
    t 0 0 0 + t 1 0 0 * u + t 0 1 0 * v + t 0 0 1 * w + |t 0 0 0| + |t 1 0 0| + |t 0 1 0| + |t 0 0 1| ≤
      gv3 a b c (Ch u) (Ch v) (Ch w) t + ∑ i ∈ range c, ∑ j ∈ range a, ∑ k ∈ range b, |t j k i| := by
  have := sum_le_sum_of_subset_of_nonneg (s := {(0, 0, 0), (0, 1, 0), (0, 0, 1), (1, 0, 0)})
    (t := range c ×ˢ range a ×ˢ range b) (f := fun p => t p.2.1 p.2.2 p.1 * Ch v p.2.2 * Ch u p.2.1 * Ch w p.1 + |t p.2.1 p.2.2 p.1|)
    (by simp [insert_subset_iff]; omega) fun p _ _ => neg_le_iff_add_nonneg.1 (abs_le.1 (by
      --> p : ℕ × ℕ × ℕ;  x✝¹ : p ∈ range c ×ˢ range a ×ˢ range b
      --> x✝ : p ∉ {(0, 0, 0), (0, 1, 0), (0, 0, 1), (1, 0, 0)}
      --> ⊢ |t p.2.1 p.2.2 p.1 * Ch v p.2.2 * Ch u p.2.1 * Ch w p.1| ≤ |t p.2.1 p.2.2 p.1|
      simp only [abs_mul]
      --> ⊢ |t p.2.1 p.2.2 p.1| * |Ch v p.2.2| * |Ch u p.2.1| * |Ch w p.1| ≤ |t p.2.1 p.2.2 p.1|
      exact (show _ ≤ |t p.2.1 p.2.2 p.1| * 1 * 1 * 1 by gcongr <;> exact Ch_le ‹_› _).trans (by simp))).1
  --> this : ∑ i ∈ {(0, 0, 0), (0, 1, 0), (0, 0, 1), (1, 0, 0)}, (t i.2.1 i.2.2 i.1 * Ch v i.2.2 * Ch u i.2.1 * Ch w i.1 + |t i.2.1 i.2.2 i.1|) ≤ ∑ i ∈ range c ×ˢ range a ×ˢ range b, (t i.2.1 i.2.2 i.1 * Ch v i.2.2 * Ch u i.2.1 * Ch w i.1 + |t i.2.1 i.2.2 i.1|)
  simp [sum_product, sum_add_distrib, Ch] at this
  --> this : t 0 0 0 + (t 1 0 0 * u + (t 0 1 0 * v + t 0 0 1 * w)) + (|t 0 0 0| + (|t 1 0 0| + (|t 0 1 0| + |t 0 0 1|))) ≤ ∑ x ∈ range c, ∑ x_1 ∈ range a, ∑ x_2 ∈ range b, t x_1 x_2 x * Ch v x_2 * Ch u x_1 * Ch w x + ∑ x ∈ range c, ∑ x_1 ∈ range a, ∑ x_2 ∈ range b, |t x_1 x_2 x|
  rw [gv3_rot]; simp only [gv3, gv, sum_mul]; /-> ⊢ … ≤ ∑ x ∈ range c, ∑ x_1 ∈ range a, ∑ i ∈ range b, t x_1 i x * Ch v i * Ch u x_1 * Ch w x + … -/ linarith

lemma Sound.leaf {job : ℕ} {T : Test} (H : Sound (job = 1) (Dom job) T) : Sound (job = 1) (Dom job) (leafT job T) := by
  intro a b c t e x f y g z h h0
  --> a b c : ℕ;  t : ℕ → ℕ → ℕ → ℝ;  e x f y g z h : ℝ;  h0 : leafT job T a b c t e x f y g z h = 0
  --> ⊢ ∀ (u v w : ℝ), |u| ≤ 1 → |v| ≤ 1 → |w| ≤ 1 → (job = 1 → u < 1 ∧ v < 1 ∧ w < 1) → Dom job (x + f * u) (y + g * v) (z + h * w) → e ≤ gv3 a b c (Ch u) (Ch v) (Ch w) t
  unfold leafT at h0
  --> h0 : (if 2 ≤ a ∧ 2 ≤ b ∧ 2 ≤ c ∧ Numerics.leaf job (e + ∑ i ∈ range c, ∑ j ∈ range a, ∑ k ∈ range b, |t j k i|) (t 0 0 0) (t 1 0 0) (t 0 1 0) (t 0 0 1) x f y g z h = 0 then 0 else T a b c t e x f y g z h) = 0
  split_ifs at h0 with h1
  swap
  --> h1 : ¬(2 ≤ a ∧ 2 ≤ b ∧ 2 ≤ c ∧ Numerics.leaf job (e + ∑ i ∈ range c, ∑ j ∈ range a, ∑ k ∈ range b, |t j k i|) (t 0 0 0) (t 1 0 0) (t 0 1 0) (t 0 0 1) x f y g z h = 0)
  --> h0 : T a b c t e x f y g z h = 0
  · exact H _ _ _ _ _ _ _ _ _ _ _ h0
  --> h1 : 2 ≤ a ∧ 2 ≤ b ∧ 2 ≤ c ∧ Numerics.leaf job (e + ∑ i ∈ range c, ∑ j ∈ range a, ∑ k ∈ range b, |t j k i|) (t 0 0 0) (t 1 0 0) (t 0 1 0) (t 0 0 1) x f y g z h = 0
  --> h0 : 0 = 0
  intro u v w hu hv hw _ hP
  --> u v w : ℝ;  hu : |u| ≤ 1;  hv : |v| ≤ 1;  hw : |w| ≤ 1;  a✝ : job = 1 → u < 1 ∧ v < 1 ∧ w < 1
  --> hP : Dom job (x + f * u) (y + g * v) (z + h * w)
  obtain ⟨ha, hb, hc, h1⟩ := h1
  --> ha : 2 ≤ a;  hb : 2 ≤ b;  hc : 2 ≤ c
  --> h1 : Numerics.leaf job (e + ∑ i ∈ range c, ∑ j ∈ range a, ∑ k ∈ range b, |t j k i|) (t 0 0 0) (t 1 0 0) (t 0 1 0) (t 0 0 1) x f y g z h = 0
  have key := linear_part ha hb hc hu hv hw t
  --> key : t 0 0 0 + t 1 0 0 * u + t 0 1 0 * v + t 0 0 1 * w + |t 0 0 0| + |t 1 0 0| + |t 0 1 0| + |t 0 0 1| ≤ gv3 a b c (Ch u) (Ch v) (Ch w) t + ∑ i ∈ range c, ∑ j ∈ range a, ∑ k ∈ range b, |t j k i|
  have m : ∀ (k : ℝ) {u : ℝ}, |u| ≤ 1 → -|k| ≤ k * u ∧ k * u ≤ |k| := fun k u h =>
    abs_le.1 (by rw [abs_mul]; /-> hu : |u✝| ≤ 1;  a✝ : job = 1 → u✝ < 1 ∧ v < 1 ∧ w < 1;  hP : Dom job (x + f * u✝) (y + g * v) (z + h✝ * w);  h1 : Numerics.leaf job … (t 0 0 0) (t 1 0 0) (t 0 1 0) (t 0 0 1) x f y g z h✝ = 0;  key : t 0 0 0 + t 1 0 0 * u✝ + t 0 1 0 * v + t 0 0 1 * w + |t 0 0 0| + |t 1 0 0| + |t 0 1 0| + |t 0 0 1| ≤ gv3 a b c (Ch u✝) (Ch v) (Ch w) t + …;  k : ℝ;  h : |u| ≤ 1  ⊢ |k| * |u| ≤ |k| -/ exact mul_le_of_le_one_right (abs_nonneg _) h)
  simp only [Numerics.leaf, ite_eq_left_iff, one_ne_zero, imp_false, not_not] at h1
  generalize hp : max (0 : ℝ) _ = p at h1
  --> p : ℝ;  hp : max 0 ((t 1 0 0 * f + t 0 1 0 * g - t 0 0 1 * h) / (f * f + g * g + h * h)) = p
  --> h1 : |t 1 0 0| + |t 0 1 0| + |t 0 0 1| < t 0 0 0 - (e + … - |t 0 0 0| - |t 1 0 0| - |t 0 1 0| - |t 0 0 1|) ∨ job = 1 ∧ |t 1 0 0 - p * f| + |t 0 1 0 - p * g| + |t 0 0 1 + p * h| < t 0 0 0 - (e + ∑ i ∈ range c, ∑ j ∈ range a, ∑ k ∈ range b, |t j k i| - |t 0 0 0| - |t 1 0 0| - |t 0 1 0| - |t 0 0 1|) - p * (x + y - z)
  replace hp : 0 ≤ p := hp ▸ le_max_left _ _
  rcases h1 with h1 | ⟨j, h1⟩
  --> h1 : |t 1 0 0| + |t 0 1 0| + |t 0 0 1| < t 0 0 0 - (e + ∑ i ∈ range c, ∑ j ∈ range a, ∑ k ∈ range b, |t j k i| - |t 0 0 0| - |t 1 0 0| - |t 0 1 0| - |t 0 0 1|)
  · linarith [m (t 1 0 0) hu, m (t 0 1 0) hv, m (t 0 0 1) hw]
  --> j : job = 1
  --> h1 : |t 1 0 0 - p * f| + |t 0 1 0 - p * g| + |t 0 0 1 + p * h| < t 0 0 0 - (e + ∑ i ∈ range c, ∑ j ∈ range a, ∑ k ∈ range b, |t j k i| - |t 0 0 0| - |t 1 0 0| - |t 0 1 0| - |t 0 0 1|) - p * (x + y - z)
  obtain ⟨d1, d2, d3⟩ := hP j
  --> d1 : x + f * u ≤ y + g * v;  d2 : y + g * v ≤ z + h * w;  d3 : z + h * w ≤ x + f * u + (y + g * v)
  linarith [m (t 1 0 0 - p * f) hu, m (t 0 1 0 - p * g) hv, m (t 0 0 1 + p * h) hw, mul_le_mul_of_nonneg_left d3 hp]

def tower (job : ℕ) (tol : ℝ) : ℕ → Test
  | 0 => fun _ _ _ _ _ _ _ _ _ _ _ => 1
  | n + 1 => stepT (meets job) tol (stepT (fun y g z h x f => meets job x f y g z h) tol
    (stepT (fun z h x f y g => meets job x f y g z h) tol (leafT job (tower job tol n))))

lemma tower_sound (job : ℕ) (tol : ℝ) : ∀ n, Sound (job = 1) (Dom job) (tower job tol n)
  | 0 => fun _ _ _ _ _ _ _ _ _ _ _ h => absurd h one_ne_zero
  | n + 1 => Sound.step (meets_away job) (Sound.step (meets_away job).rot
    (Sound.step (meets_away job).rot.rot (tower_sound job tol n).leaf tol) tol) tol

def move (n : ℕ) (x h : ℝ) (t : ℕ → ℕ → ℕ → ℝ) (j k i : ℕ) : ℝ := ∑ u ∈ range (n - i), rescale x h (i + u) i * t (i + u) j k

open Lean Elab Tactic Meta in
/-- Leaves the comparison of the two sides to the kernel. -/
elab "kernel_refl" : tactic => do
  let g ← getMainGoal
  let some (_, a, _) := (← instantiateMVars (← g.getType)).consumeMData.eq? | throwError "not an equation"
  g.assign (← g.withContext (mkEqRefl a))

lemma failures_eq (job c p q r : ℕ) (tol : ℝ) (d0 d1 d2 : ℕ) (x f y g z h : ℝ) :
    failures job c p q r tol d0 d1 d2 x f y g z h =
      tower job tol 18 d0 d1 d2 (move d2 z h (move d1 y g (move d0 x f (source job c p q r)))) 0 x f y g z h := by
  kernel_refl

lemma failures_sound {job c p q r : ℕ} {tol : ℝ} {d0 d1 d2 : ℕ} {x f y g z h : ℝ}
    (H : failures job c p q r tol d0 d1 d2 x f y g z h = 0) {a b t : ℝ}
    (ha : |a - x| ≤ f) (hb : |b - y| ≤ g) (ht : |t - z| ≤ h) (hd : Dom job a b t)
    (hJ : job = 1 → a < x + f ∧ b < y + g ∧ t < z + h) :
    0 ≤ ev3 d0 d1 d2 a b t (source job c p q r) := by
  have k : ∀ {a x f : ℝ}, |a - x| ≤ f → ∃ u, |u| ≤ 1 ∧ a = x + f * u := by
    intro a x f h
    --> H : failures job c p q r tol d0 d1 d2 x✝ f✝ y g z h✝ = 0;  ha : |a✝ - x✝| ≤ f✝;  ht : |t - z| ≤ h✝
    --> hd : Dom job a✝ b t;  hJ : job = 1 → a✝ < x✝ + f✝ ∧ b < y + g ∧ t < z + h✝;  h : |a - x| ≤ f
    rcases ((abs_nonneg _).trans h).eq_or_lt with rfl | f0
    --> H : failures job c p q r tol d0 d1 d2 x✝ f y g z h✝ = 0;  ha : |a✝ - x✝| ≤ f
    --> hJ : job = 1 → a✝ < x✝ + f ∧ b < y + g ∧ t < z + h✝;  h : |a - x| ≤ 0  ⊢ ∃ u, |u| ≤ 1 ∧ a = x + 0 * u
    · exact ⟨0, by simp, by simpa [sub_eq_zero] using h⟩
    --> f0 : 0 < f
    · exact ⟨(a - x) / f, by rwa [abs_div, abs_of_pos f0, div_le_one f0], by field_simp; /-> ⊢ a = x + (a - x) -/ ring⟩
  obtain ⟨u, hu, rfl⟩ := k ha; obtain ⟨v, hv, rfl⟩ := k hb; obtain ⟨w, hw, rfl⟩ := k ht
  --> u : ℝ;  hu : |u| ≤ 1;  ha : |x + f * u - x| ≤ f;  v : ℝ;  hv : |v| ≤ 1;  hb : |y + g * v - y| ≤ g
  --> w : ℝ;  hw : |w| ≤ 1;  ht : |z + h * w - z| ≤ h;  hd : Dom job (x + f * u) (y + g * v) (z + h * w)
  --> hJ : job = 1 → x + f * u < x + f ∧ y + g * v < y + g ∧ z + h * w < z + h
  --> ⊢ 0 ≤ ev3 d0 d1 d2 (x + f * u) (y + g * v) (z + h * w) (source job c p q r)
  have l : ∀ {u x f : ℝ}, |u| ≤ 1 → x + f * u < x + f → u < 1 := fun h k =>
    (abs_le.1 h).2.lt_of_ne fun e => by simp [e] at k
  rw [failures_eq] at H
  --> H : tower job tol 18 d0 d1 d2 (move d2 z h (move d1 y g (move d0 x f (source job c p q r)))) 0 x f y g z h = 0
  exact (tower_sound job tol 18 _ _ _ _ _ _ _ _ _ _ _ H u v w hu hv hw
    (fun j => ⟨l hu (hJ j).1, l hv (hJ j).2.1, l hw (hJ j).2.2⟩) hd).trans_eq
    ((gv3_move _ _ _ _ _ _ (rescale_ser z h w)).trans ((gv3_move _ _ _ _ _ _ (rescale_ser y g v)).trans
      (gv3_move _ _ _ _ _ _ (rescale_ser x f u))))

end HS
end

/-! # Part E. The tables of `numerics.py` are the kernels of a local inequality. -/
noncomputable section
namespace HS
open Finset Numerics

/-- The radial piece that contains `a`. -/
def idx (a : ℝ) : ℕ := Nat.findGreatest (fun p => radius p ≤ a) M
lemma idx_le (a : ℝ) : idx a ≤ M := Nat.findGreatest_le _
lemma radius_nonneg (p : ℕ) : 0 ≤ radius p := by unfold radius; /-> ⊢ 0 ≤ ↑(knot p) / ↑unit -/ positivity

section
variable (H : Facts)
include H
lemma unit_pos : (0 : ℝ) < unit := by exact_mod_cast H.1.1
lemma radius_zero : radius 0 = 0 := by simp [radius, H.1.2.2.2.2.2.1]
lemma radius_last : radius (M + 1) = 2 * radius M := by
  have : knot (M + 1) = 2 * knot M := H.1.2.2.2.2.2.2.2
  simp [radius, this, mul_div_assoc]
lemma radius_mono {p q : ℕ} (h : p ≤ q) (hq : q ≤ M + 1) : radius p ≤ radius q := by
  induction q, h using Nat.le_induction with
  --> hq : p ≤ M + 1  ⊢ radius p ≤ radius p
  | base => rfl
  --> ih : q ≤ M + 1 → radius p ≤ radius q;  hq : q + 1 ≤ M + 1  ⊢ radius p ≤ radius (q + 1)
  | succ q _ ih => refine (ih (by omega)).trans ?_; unfold radius; gcongr; /-> ⊢ knot q ≤ knot (q + 1) -/ exact H.2.1 q hq
lemma le_idx {a : ℝ} (ha : 0 ≤ a) {p : ℕ} (hp : p ≤ M) : p ≤ idx a ↔ radius p ≤ a :=
  ⟨fun h => (radius_mono H h ((idx_le a).trans (by omega))).trans
    (Nat.findGreatest_spec (P := fun p => radius p ≤ a) (Nat.zero_le _) (by rwa [radius_zero H])),
    fun h => Nat.le_findGreatest hp h⟩
lemma idx_lt {a : ℝ} (ha : 0 ≤ a) {p : ℕ} (hp : p ≤ M) : a < radius p ↔ idx a < p := by
  rw [← not_le, ← le_idx H ha hp, not_le]
lemma ee_idx (y v : Space) : ee y v = outside (idx ‖v - y‖) := by
  have := idx_lt H (norm_nonneg (v - y)) H.1.2.2.2.2.1
  --> this : ‖v - y‖ < radius core ↔ idx ‖v - y‖ < core
  rw [radius, H.1.2.2.2.2.2.2.1, div_self (unit_pos H).ne'] at this
  --> this : ‖v - y‖ < 1 ↔ idx ‖v - y‖ < core
  simp [ee, outside, this]

def shell (p i : ℕ) (a : ℝ) : ℝ := mono (radius (p + 1)) i a - mono (radius p) i a

lemma split_shell {a : ℝ} (ha : 0 ≤ a) (n : ℕ) (c : ℕ → ℕ → ℝ) (h : ∀ i, c M i = 0) :
    ev n a (c (idx a)) = ∑ p ∈ range M, ∑ i ∈ range n, c p i * shell p i a := by
  rw [sum_congr rfl (g := fun p => if idx a = p then ev n a (c p) else 0)]
  --> ⊢ ev n a (c (idx a)) = ∑ p ∈ range M, if idx a = p then ev n a (c p) else 0
  · rcases (idx_le a).eq_or_lt with e | e <;> simp [e, ev, h]
  --> ⊢ ∀ x ∈ range M, ∑ i ∈ range n, c x i * shell x i a = if idx a = x then ev n a (c x) else 0
  intro p hp
  --> p : ℕ;  hp : p ∈ range M
  --> ⊢ ∑ i ∈ range n, c p i * shell p i a = if idx a = p then ev n a (c p) else 0
  have hp := mem_range.1 hp
  --> hp : p < M
  simp only [shell, mono, idx_lt H ha hp.le, idx_lt H ha (show p + 1 ≤ M from hp)]
  --> ⊢ ∑ x ∈ range n, c p x * ((if idx a < p + 1 then a ^ x else 0) - if idx a < p then a ^ x else 0) = …
  split_ifs <;> first | omega | simp [ev]
end

lemma field_far (s w i : ℕ) : field s w M i = 0 := by simp [field]
def fn (s w : ℕ) (y : Space) : ℝ := ev D ‖y‖ (field s w (idx ‖y‖))

lemma fn_bm (H : Facts) (s w : ℕ) {φ : Space → ℝ} (hφ : Continuous φ) : BM fun y => fn s w y * φ y := by
  have : ∀ A i, BM fun y : Space => mono A i ‖y‖ * φ y := fun A i => by
    --> A : ℝ;  i : ℕ  ⊢ BM fun y => mono A i ‖y‖ * φ y
    obtain ⟨C, h⟩ := (isCompact_closedBall (0 : Space) A).exists_bound_of_continuousOn
      (f := fun y => ‖y‖ ^ i * φ y) (by fun_prop)
    --> C : ℝ;  h : ∀ x ∈ Metric.closedBall 0 A, ‖‖x‖ ^ i * φ x‖ ≤ C
    refine ⟨by fun_prop, |C|, fun y => ?_⟩
    --> y : Space  ⊢ |(fun y => mono A i ‖y‖ * φ y) y| ≤ |C|
    simp only [mono]; split_ifs with e
    --> e : ‖y‖ < A  ⊢ |‖y‖ ^ i * φ y| ≤ |C|
    · exact (h y (by simpa using e.le)).trans (le_abs_self _)
    --> e : ¬‖y‖ < A  ⊢ |0 * φ y| ≤ |C|
    · simp
  simp only [fn, split_shell H (norm_nonneg _) D (field s w) (field_far s w), sum_mul, mul_assoc, shell, sub_mul]
  --> ⊢ BM fun y => ∑ x ∈ range M, ∑ x_1 ∈ range D, field s w x x_1 * (mono (radius (x + 1)) x_1 ‖y‖ * φ y - mono (radius x) x_1 ‖y‖ * φ y)
  exact BM.sum fun p => BM.sum fun i => (BM.const _).mul ((this _ _).sub (this _ _))

def al (x : ℕ) (y : Space) : ℝ := allowed x (idx ‖y‖)
def tot (x s : ℕ) (y : Space) : ℝ := al x y * fn s 0 y + fn s 1 y
def mrk (x s : ℕ) (y : Space) : ℝ := (1 - al x y) * fn s 2 y

/-- One square, summed over the harmonics of degree `l`. -/
def block (l f s x : ℕ) : Ker :=
  (sign x f * constant l s * constant l s,
    fun y => 2 * constant l s * (sign x f * tot x s y - f * mrk x s y) + ‖y‖ ^ (2 * l) *
      (sign x f * al x y * fn s 0 y * fn s 0 y + f * mrk x s y * (fn s 2 y - 2 * fn s 0 y)),
    fun y v => QQ l ‖y‖ ‖v‖ ‖v - y‖ * ((1 - ee y v) * (sign x f * fn s 1 y * fn s 1 v) +
      ee y v * ((sign x f * tot x s y - 2 * f * mrk x s y) * tot x s v)))

lemma al_zero : al 0 = fun _ => 1 := by ext; /-> x✝ : Space  ⊢ al 0 x✝ = 1 -/ simp [al, allowed]
lemma al_one (H : Facts) : al 1 = ee 0 := by ext; /-> x✝ : Space  ⊢ al 1 x✝ = ee 0 x✝ -/ simp [al, allowed, ee_idx H]

lemma block_valid (H : Facts) (l s : ℕ) {f : ℕ} (hf : f < 2) : Valid (block l f s 0, block l f s 1) := by
  obtain ⟨ι, _, φ, hφ, h⟩ := features l
  --> ι : Type;  w✝ : Fintype ι;  φ : ι → Space → ℝ;  hφ : ∀ (w : ι), Continuous (φ w)
  --> h : ∀ (x y : Space), ∑ w, φ w x * φ w y = QQ l ‖x‖ ‖y‖ ‖y - x‖
  have key : ∀ x, block l f s x = ∑ w,
      (sign x f • sqK (al x) (offset s * φ w 0) (fun y => fn s 0 y * φ w y) (fun y => fn s 1 y * φ w y) +
      (f : ℝ) • markK (al x) (offset s * φ w 0) (fun y => fn s 0 y * φ w y) (fun y => fn s 1 y * φ w y)
        (fun y => fn s 2 y * φ w y)) := by
    intro x
    --> x : ℕ
    have h0 : ∀ y, (0 : ℝ) ^ l = ∑ w, φ w 0 * φ w y := fun y => by simp [h, QQ_zero]
    have h1 : ∀ y : Space, ‖y‖ ^ (2 * l) = ∑ w, φ w y * φ w y := fun y => by simp [h, QQ_diag]
    refine Prod.ext ?_ (Prod.ext (funext fun y => ?_) (funext₂ fun y v => ?_)) <;>
      simp only [block, Prod.fst_sum, Prod.snd_sum, Finset.sum_apply, sqK, markK, Prod.smul_mk, Prod.mk_add_mk,
        Pi.add_apply, Pi.smul_apply, smul_eq_mul, constant]
    --> ⊢ sign x f * (offset s * 0 ^ l) * (offset s * 0 ^ l) = ∑ x_1, (sign x f * (offset s * φ x_1 0 * (offset s * φ x_1 0)) + ↑f * 0)
    · rw [show sign x f * (offset s * 0 ^ l) * (offset s * 0 ^ l) = sign x f * offset s ^ 2 * 0 ^ l by
        cases l <;> simp; ring, h0 0, mul_sum]
      --> ⊢ ∑ i, sign x f * offset s ^ 2 * (φ i 0 * φ i 0) = …
      exact sum_congr rfl fun _ _ => by ring
    --> y : Space  ⊢ (long)
    · simp only [h0 y, h1, mul_sum, sum_mul, ← sum_add_distrib]
      exact sum_congr rfl fun _ _ => by simp only [tot, mrk]; /-> x✝¹ : ι;  x✝ : x✝¹ ∈ univ  ⊢ (long) -/ ring
    --> y v : Space  ⊢ (long)
    · rw [← h, sum_mul]
      exact sum_congr rfl fun _ _ => by simp only [tot, mrk]; ring
  rw [key, key, prod_mk_sum]
  refine Valid.sum fun w _ => ?_
  --> w : ι;  x✝ : w ∈ univ  ⊢ (long)
  have b := fun k => fn_bm H s k (hφ w)
  --> b : ∀ (k : ℕ), BM fun y => fn s k y * φ w y  ⊢ (long)
  rw [al_zero, al_one H]
  interval_cases f
  --> hf : 0 < 2;  key : ∀ (x : ℕ), block l 0 s x = ∑ w, ((sign x 0 • …) + ↑0 • …)  ⊢ (long)
  · refine (valid_empty (offset s * φ w 0) (b 0) (b 1)).congr ?_
    simp [sign]
  --> hf : 1 < 2;  key : ∀ (x : ℕ), block l 1 s x = ∑ w, ((sign x 1 • …) + ↑1 • …)  ⊢ (long)
  · refine (valid_occupied (offset s * φ w 0) (b 0) (b 1) (b 2)).congr ?_
    have : ∀ c a b g, markK (fun _ => 1) c a b g = 0 := fun _ _ _ _ => by ext <;> simp [markK]
    --> this : ∀ (c : ℝ) (a b g : Space → ℝ), markK (fun x => 1) c a b g = 0  ⊢ (long)
    norm_num [sign, this]; /-> ⊢ ((-sqK (ee 0) (offset s * φ w 0) (fun y => fn s 0 y * φ w y) fun y => fn s 1 y * φ w y) + markK (ee 0) (offset s * φ w 0) (fun y => fn s 0 y * φ w y) (fun y => fn s 1 y * φ w y) fun y => fn s 2 y * φ w y) = (markK (ee 0) (offset s * φ w 0) (fun y => fn s 0 y * φ w y) (fun y => fn s 1 y * φ w y) fun y => fn s 2 y * φ w y) - sqK (ee 0) (offset s * φ w 0) (fun y => fn s 0 y * φ w y) fun y => fn s 1 y * φ w y -/ abel

def cert (c x : ℕ) : Ker := countK (count c x 0) (count c x 1) (count c x 2) +
  ∑ l ∈ range L, ∑ f ∈ range 2, ∑ v ∈ range (rank c l f), block l f («first» c l f + v) x

lemma cert_valid (H : Facts) (c : ℕ) : Valid (cert c 0, cert c 1) := by
  rw [cert, cert, ← Prod.mk_add_mk]
  --> ⊢ Valid ((countK (count c 0 0) (count c 0 1) (count c 0 2), countK (count c 1 0) (count c 1 1) (count c 1 2)) + (∑ l ∈ range L, ∑ f ∈ range 2, ∑ v ∈ range (rank c l f), block l f (first c l f + v) 0, ∑ l ∈ range L, ∑ f ∈ range 2, ∑ v ∈ range (rank c l f), block l f (first c l f + v) 1))
  refine Valid.add ((Valid.sum (s := range 8) fun k _ => (valid_count k).smul (abs_nonneg (weight c k))).congr ?_) ?_
  --> ⊢ … = ∑ i ∈ range 8, |weight c i| • (countK (↑i * (↑i + 1)) (-2 * ↑i) 1, countK (-(↑i * (↑i + 1))) (↑i * (1 - ↑i)) ((↑i - 1) * (2 - ↑i) / 2))
  · ext <;> simp only [countK, count, Prod.fst_sum, Prod.snd_sum, Finset.sum_apply, Prod.smul_mk, Pi.smul_apply,
      smul_eq_mul, sum_mul, if_true, one_ne_zero, if_false, OfNat.ofNat_ne_zero, OfNat.ofNat_ne_one, mul_assoc]
  --> ⊢ Valid (∑ l ∈ range L, ∑ f ∈ range 2, ∑ v ∈ range (rank c l f), block l f (first c l f + v) 0, ∑ l ∈ range L, ∑ f ∈ range 2, ∑ v ∈ range (rank c l f), block l f (first c l f + v) 1)
  · simp only [prod_mk_sum]
    --> ⊢ Valid (∑ x ∈ range L, ∑ x_1 ∈ range 2, ∑ x_2 ∈ range (rank c x x_1), (block x x_1 (first c x x_1 + x_2) 0, block x x_1 (first c x x_1 + x_2) 1))
    exact Valid.sum fun l _ => Valid.sum fun f hf => Valid.sum fun v _ => block_valid H _ _ (mem_range.1 hf)

lemma cert0 (c x : ℕ) : (cert c x).1 = body0 c x := by
  simp only [cert, body0, Prod.fst_add, Prod.fst_sum, countK, block]

lemma cert1 (H : Facts) (c x : ℕ) (y : Space) : (cert c x).2.1 y = ev n1 ‖y‖ (body1 c x (idx ‖y‖)) := by
  have hD := H.1.2.1
  --> hD : 0 < D
  have hn : n1 = 2 * (D + L) := rfl
  unfold body1
  simp only [cert, Prod.fst_add, Prod.snd_add, Prod.fst_sum, Prod.snd_sum, Finset.sum_apply, Pi.add_apply, countK, block,
    ev_add, ev_sum]
  congr 1
  --> ⊢ count c x 1 * (1 - ee 0 y) = ev n1 ‖y‖ fun i => if i = 0 then count c x 1 * (1 - allowed 1 (idx ‖y‖)) else 0
  · rw [ev_single (by omega), ← al_one H, al]; /-> ⊢ count c x 1 * (1 - allowed 1 (idx ‖y‖)) = count c x 1 * (1 - allowed 1 (idx ‖y‖)) * ‖y‖ ^ 0 -/ ring
  refine sum_congr rfl fun l hl => sum_congr rfl fun f _ => sum_congr rfl fun v _ => ?_
  --> l : ℕ;  hl : l ∈ range L;  f : ℕ;  x✝¹ : f ∈ range 2;  v : ℕ;  x✝ : v ∈ range (rank c l f)  ⊢ (long)
  have hl := mem_range.1 hl
  --> hl : l < L  ⊢ (long)
  generalize «first» c l f + v = s
  --> s : ℕ  ⊢ (long)
  have k : ∀ g : ℕ → ℕ → ℝ, ∑ i ∈ range D, ev n1 ‖y‖ (fun k => if 2 * l + i ≤ k ∧ k < 2 * l + i + D then g i (k - (2 * l + i)) else 0) =
      ‖y‖ ^ (2 * l) * ev D ‖y‖ fun i => ev D ‖y‖ (g i) := by
    intro g
    --> g : ℕ → ℕ → ℝ
    rw [ev, mul_sum]
    --> ⊢ … = ∑ i ∈ range D, ‖y‖ ^ (2 * l) * (ev D ‖y‖ (g i) * ‖y‖ ^ i)
    refine sum_congr rfl fun i hi => ?_
    --> i : ℕ;  hi : i ∈ range D  ⊢ (ev n1 ‖y‖ …) = …
    have := mem_range.1 hi
    --> this : i < D
    rw [ev_shift (by omega)]; /-> ⊢ ‖y‖ ^ (2 * l + i) * ev D ‖y‖ (g i) = ‖y‖ ^ (2 * l) * (ev D ‖y‖ (g i) * ‖y‖ ^ i) -/ ring
  rw [ev_cut (by omega), k fun i j => sign x f * allowed x (idx ‖y‖) * field s 0 (idx ‖y‖) i * field s 0 (idx ‖y‖) j +
    f * mark x s (idx ‖y‖) i * (field s 2 (idx ‖y‖) j - 2 * field s 0 (idx ‖y‖) j)]
  simp only [total, mark, ev_add, ev_sub, ev_left, ev_right]
  rfl

lemma gram_eval (H : Facts) (c x : ℕ) (y v : Space) : (cert c x).2.2 y v = ∑ l ∈ range L, QQ l ‖y‖ ‖v‖ ‖v - y‖ *
    ev D ‖y‖ fun i => ev D ‖v‖ fun j => gram c x (outside (idx ‖v - y‖)) (idx ‖y‖) (idx ‖v‖) l i j := by
  have hD := H.1.2.1
  --> hD : 0 < D
  have hL : 0 < L := H.1.2.2.1.trans_le H.1.2.2.2.1
  simp only [cert, Prod.snd_add, Prod.snd_sum, Finset.sum_apply, Pi.add_apply, countK, block, ← mul_sum]
  --> ⊢ count c x 2 * (1 - ee 0 y) * (1 - ee 0 v) * ee y v + ∑ x_1 ∈ range L, QQ x_1 ‖y‖ ‖v‖ ‖v - y‖ * ∑ i ∈ range 2, ∑ i_1 ∈ range (rank c x_1 i), ((1 - ee y v) * (sign x i * fn (first c x_1 i + i_1) 1 y * fn (first c x_1 i + i_1) 1 v) + ee y v * ((sign x i * tot x (first c x_1 i + i_1) y - 2 * ↑i * mrk x (first c x_1 i + i_1) y) * tot x (first c x_1 i + i_1) v)) = …
  symm
  --> ⊢ (∑ l ∈ range L, …) = count c x 2 * (1 - ee 0 y) * (1 - ee 0 v) * ee y v + ∑ x_1 ∈ range L, QQ x_1 ‖y‖ ‖v‖ ‖v - y‖ * ∑ i ∈ range 2, ∑ i_1 ∈ range (rank c x_1 i), ((1 - ee y v) * (sign x i * fn (first c x_1 i + i_1) 1 y * fn (first c x_1 i + i_1) 1 v) + ee y v * ((sign x i * tot x (first c x_1 i + i_1) y - 2 * ↑i * mrk x (first c x_1 i + i_1) y) * tot x (first c x_1 i + i_1) v))
  simp only [gram, ev_add, ev_sum, mul_add (QQ _ _ _ _)]
  rw [sum_add_distrib]
  congr 1
  --> ⊢ (∑ x_1 ∈ range L, QQ x_1 ‖y‖ ‖v‖ ‖v - y‖ * ev D ‖y‖ fun i => ev D ‖v‖ fun i_1 => if x_1 = 0 ∧ i = 0 ∧ i_1 = 0 then count c x 2 * (1 - allowed 1 (idx ‖y‖)) * (1 - allowed 1 (idx ‖v‖)) * ↑(outside (idx ‖v - y‖)) else 0) = …
  · simp only [ite_and, ev_ite, ev_zero, ev_single hD]
    --> ⊢ (∑ x_1 ∈ range L, QQ x_1 ‖y‖ ‖v‖ ‖v - y‖ * if x_1 = 0 then … * ‖v‖ ^ 0 * ‖y‖ ^ 0 else 0) = …
    rw [← al_one H, ee_idx H]
    --> ⊢ … = count c x 2 * (1 - al 1 y) * (1 - al 1 v) * ↑(outside (idx ‖v - y‖))
    simp [hL, QQ, Yr, al]
  refine sum_congr rfl fun l _ => congrArg _ (sum_congr rfl fun f _ => sum_congr rfl fun s _ => ?_)
  --> l : ℕ;  x✝² : l ∈ range L;  f : ℕ;  x✝¹ : f ∈ range 2;  s : ℕ;  x✝ : s ∈ range (rank c l f)  ⊢ (long)
  simp only [total, mark, ev_add, ev_sub, ev_left, ev_right, ev_ite, ee_idx H, tot, mrk, al, fn]
  by_cases e : idx ‖v - y‖ < core <;> simp [outside, e]

lemma legendre_supp (l : ℕ) : ∀ u v m, u + v + m ≠ l → legendre l u v m = 0 := by
  induction l using Nat.strong_induction_on with
  | _ l ih =>
    --> ih : ∀ m < l, ∀ (u v m_1 : ℕ), u + v + m_1 ≠ m → legendre m u v m_1 = 0
    intro u v m h
    --> u v m : ℕ;  h : u + v + m ≠ l
    rw [legendre]
    --> ⊢ (if l = 0 then if u = 0 ∧ v = 0 ∧ m = 0 then 1 else 0 else (2 * ↑l - 1) / (2 * ↑l) * (((if u = 0 then 0 else legendre (l - 1) (u - 1) v m) + if v = 0 then 0 else legendre (l - 1) u (v - 1) m) - if m = 0 then 0 else legendre (l - 1) u v (m - 1)) - (↑l - 1) / ↑l * if u = 0 then 0 else if v = 0 then 0 else legendre (l - 2) (u - 1) (v - 1) m) = 0
    by_cases l0 : l = 0
    --> l0 : l = 0
    · rw [if_pos l0, if_neg (by omega)]
    --> l0 : ¬l = 0
    have z : ∀ (k : ℕ) (x : ℝ), (k ≠ 0 → x = 0) → (if k = 0 then 0 else x) = 0 := by simp
    rw [if_neg l0, z u _ fun _ => ih _ (by omega) _ _ _ (by omega), z v _ fun _ => ih _ (by omega) _ _ _ (by omega),
      z m _ fun _ => ih _ (by omega) _ _ _ (by omega)]
    --> ⊢ ((2 * ↑l - 1) / (2 * ↑l) * (0 + 0 - 0) - …) = 0
    by_cases l1 : l = 1
    --> l1 : l = 1
    · simp [l1]
    --> l1 : ¬l = 1
    rw [z u _ fun _ => z v _ fun _ => ih _ (by omega) _ _ _ (by omega)]; /-> ⊢ (2 * ↑l - 1) / (2 * ↑l) * (0 + 0 - 0) - (↑l - 1) / ↑l * 0 = 0 -/ simp

lemma ev_mulX {n : ℕ} (x : ℝ) (c : ℕ → ℝ) (h : c n = 0) :
    ev (n + 1) x (fun i => if i = 0 then 0 else c (i - 1)) = x * ev (n + 1) x c := by
  rw [ev, ev, sum_range_succ', sum_range_succ]
  --> ⊢ ∑ k ∈ range n, (if k + 1 = 0 then 0 else c (k + 1 - 1)) * x ^ (k + 1) + (if 0 = 0 then 0 else c (0 - 1)) * x ^ 0 = x * (∑ x_1 ∈ range n, c x_1 * x ^ x_1 + c n * x ^ n)
  simp [h, mul_sum, pow_succ', mul_left_comm x]

lemma legendre_eval (n : ℕ) (a b t : ℝ) (l : ℕ) (hl : l ≤ n) :
    ev3 (n + 1) (n + 1) (n + 1) (a ^ 2) (b ^ 2) (t ^ 2) (legendre l) = QQ l a b t := by
  let E := ev3 (n + 1) (n + 1) (n + 1) (a ^ 2) (b ^ 2) (t ^ 2)
  have e1 : ∀ c : ℕ → ℕ → ℕ → ℝ, (∀ v m, c n v m = 0) → E (fun u v m => if u = 0 then 0 else c (u - 1) v m) = a ^ 2 * E c := by
    intro c h; simp only [E, ev3, ev_ite, ev_zero]; /-> c : ℕ → ℕ → ℕ → ℝ;  h : ∀ (v m : ℕ), c n v m = 0  ⊢ (ev (n + 1) (a ^ 2) fun i => if i = 0 then 0 else ev (n + 1) (b ^ 2) fun i_1 => ev (n + 1) (t ^ 2) (c (i - 1) i_1)) = a ^ 2 * ev (n + 1) (a ^ 2) fun i => ev (n + 1) (b ^ 2) fun j => ev (n + 1) (t ^ 2) fun k => c i j k -/ rw [← ev_mulX _ _ (by simp only [h, ev_zero])]
  have e2 : ∀ c : ℕ → ℕ → ℕ → ℝ, (∀ u m, c u n m = 0) → E (fun u v m => if v = 0 then 0 else c u (v - 1) m) = b ^ 2 * E c := by
    intro c h; simp only [E, ev3, ev_ite, ev_zero]; rw [← ev_left]; congr 1; ext u
    --> c : ℕ → ℕ → ℕ → ℝ;  h : ∀ (u m : ℕ), c u n m = 0;  u : ℕ
    --> ⊢ (ev (n + 1) (b ^ 2) fun j => if j = 0 then 0 else ev (n + 1) (t ^ 2) (c u (j - 1))) = b ^ 2 * ev (n + 1) (b ^ 2) fun j => ev (n + 1) (t ^ 2) fun k => c u j k
    rw [← ev_mulX _ _ (by simp only [h, ev_zero])]
  have e3 : ∀ c : ℕ → ℕ → ℕ → ℝ, (∀ u v, c u v n = 0) → E (fun u v m => if m = 0 then 0 else c u v (m - 1)) = t ^ 2 * E c := by
    intro c h; /-> c : ℕ → ℕ → ℕ → ℝ;  h : ∀ (u v : ℕ), c u v n = 0 -/ simp only [E, ev3, fun u v => ev_mulX (t ^ 2) (c u v) (h u v), ev_left]
  have r : ∀ l, l < n → E (legendre (l + 1)) = (2 * l + 1) / (2 * (l + 1)) * (a ^ 2 + b ^ 2 - t ^ 2) * E (legendre l) -
      l / (l + 1) * (a ^ 2 * b ^ 2) * E (legendre (l - 1)) := by
    intro l hl
    --> hl✝ : l✝ ≤ n;  hl : l < n
    have a1 := e1 (legendre l) fun _ _ => legendre_supp _ _ _ _ (by omega)
    --> a1 : (E fun u v m => if u = 0 then 0 else legendre l (u - 1) v m) = a ^ 2 * E (legendre l)
    have a2 := e2 (legendre l) fun _ _ => legendre_supp _ _ _ _ (by omega)
    --> a2 : (E fun u v m => if v = 0 then 0 else legendre l u (v - 1) m) = b ^ 2 * E (legendre l)
    have a3 := e3 (legendre l) fun _ _ => legendre_supp _ _ _ _ (by omega)
    --> a3 : (E fun u v m => if m = 0 then 0 else legendre l u v (m - 1)) = t ^ 2 * E (legendre l)
    have a4 := e1 (fun u v m => if v = 0 then 0 else legendre (l - 1) u (v - 1) m) fun v m => by
      --> v m : ℕ  ⊢ (if v = 0 then 0 else legendre (l - 1) n (v - 1) m) = 0
      rw [legendre_supp _ _ _ _ (by omega), ite_self]
    --> a4 : (E fun u v m => if u = 0 then 0 else if v = 0 then 0 else legendre (l - 1) (u - 1) (v - 1) m) = a ^ 2 * E fun u v m => if v = 0 then 0 else legendre (l - 1) u (v - 1) m
    rw [e2 (legendre (l - 1)) fun _ _ => legendre_supp _ _ _ _ (by omega)] at a4
    --> a4 : … = a ^ 2 * (b ^ 2 * E (legendre (l - 1)))
    simp only [E, ev3] at a1 a2 a3 a4 ⊢
    --> a1 : (ev (n + 1) (a ^ 2) fun i => ev (n + 1) (b ^ 2) fun j => ev (n + 1) (t ^ 2) fun k => if i = 0 then 0 else legendre l (i - 1) j k) = a ^ 2 * ev (n + 1) (a ^ 2) fun i => ev (n + 1) (b ^ 2) fun j => ev (n + 1) (t ^ 2) fun k => legendre l i j k
    --> a2 : (ev (n + 1) (a ^ 2) fun i => ev (n + 1) (b ^ 2) fun j => ev (n + 1) (t ^ 2) fun k => if j = 0 then 0 else legendre l i (j - 1) k) = b ^ 2 * ev (n + 1) (a ^ 2) fun i => ev (n + 1) (b ^ 2) fun j => ev (n + 1) (t ^ 2) fun k => legendre l i j k
    --> a3 : (ev (n + 1) (a ^ 2) fun i => ev (n + 1) (b ^ 2) fun j => ev (n + 1) (t ^ 2) fun k => if k = 0 then 0 else legendre l i j (k - 1)) = t ^ 2 * ev (n + 1) (a ^ 2) fun i => ev (n + 1) (b ^ 2) fun j => ev (n + 1) (t ^ 2) fun k => legendre l i j k
    --> a4 : (ev (n + 1) (a ^ 2) fun i => ev (n + 1) (b ^ 2) fun j => ev (n + 1) (t ^ 2) fun k => if i = 0 then 0 else if j = 0 then 0 else legendre (l - 1) (i - 1) (j - 1) k) = a ^ 2 * (b ^ 2 * ev (n + 1) (a ^ 2) fun i => ev (n + 1) (b ^ 2) fun j => ev (n + 1) (t ^ 2) fun k => legendre (l - 1) i j k)
    --> ⊢ (ev (n + 1) (a ^ 2) fun i => ev (n + 1) (b ^ 2) fun j => ev (n + 1) (t ^ 2) fun k => legendre (l + 1) i j k) = (… * ev (n + 1) (a ^ 2) fun i => ev (n + 1) (b ^ 2) fun j => ev (n + 1) (t ^ 2) fun k => legendre l i j k) - ↑l / (↑l + 1) * (a ^ 2 * b ^ 2) * ev (n + 1) (a ^ 2) fun i => ev (n + 1) (b ^ 2) fun j => ev (n + 1) (t ^ 2) fun k => legendre (l - 1) i j k
    simp only [legendre.eq_1 (l + 1), Nat.add_one_ne_zero, if_false, ev_sub, ev_add, ev_left, Nat.add_sub_cancel,
      show l + 1 - 2 = l - 1 by omega, a1, a2, a3, a4]
    push_cast; ring
  have z : E (legendre 0) = 1 := by
    have : ∀ u v m, legendre 0 u v m = if u = 0 ∧ v = 0 ∧ m = 0 then 1 else 0 := fun u v m => by rw [legendre, if_pos rfl]
    simp only [E, ev3, this, ite_and, ev_ite, ev_zero, ev_single n.succ_pos]; /-> ⊢ 1 * (t ^ 2) ^ 0 * (b ^ 2) ^ 0 * (a ^ 2) ^ 0 = 1 -/ simp
  show E _ = _
  --> ⊢ E (legendre l) = QQ l a b t
  induction l using Nat.twoStepInduction with
  --> hl : 0 ≤ n  ⊢ E (legendre 0) = QQ 0 a b t
  | zero => simp [z, QQ, Yr]
  --> hl : 1 ≤ n  ⊢ E (legendre 1) = QQ 1 a b t
  | one => rw [r 0 hl]; simp [z, QQ, Yr]; /-> ⊢ 2⁻¹ * (a ^ 2 + b ^ 2 - t ^ 2) = (a ^ 2 + b ^ 2 - t ^ 2) / 2 -/ ring
  | more l h0 h1 =>
    --> h0 : l ≤ n → E (legendre l) = QQ l a b t;  h1 : l + 1 ≤ n → E (legendre (l + 1)) = QQ (l + 1) a b t
    --> hl : l + 2 ≤ n  ⊢ E (legendre (l + 2)) = QQ (l + 2) a b t
    rw [r _ hl, Nat.add_sub_cancel, h0 (by omega), h1 (by omega)]
    --> ⊢ (2 * ↑(l + 1) + 1) / (2 * (↑(l + 1) + 1)) * (a ^ 2 + b ^ 2 - t ^ 2) * QQ (l + 1) a b t - ↑(l + 1) / (↑(l + 1) + 1) * (a ^ 2 * b ^ 2) * QQ l a b t = QQ (l + 2) a b t
    simp only [QQ, Yr, Nat.factorial_succ]; push_cast; field_simp; /-> ⊢ (2 * (↑l + 1) + 1) * (a ^ 2 + b ^ 2 - t ^ 2) * Yr ((a ^ 2 + b ^ 2 - t ^ 2) / 2) (a ^ 2 * b ^ 2) (l + 1) - 2 * (↑l + 1) ^ 2 * a ^ 2 * b ^ 2 * Yr ((a ^ 2 + b ^ 2 - t ^ 2) / 2) (a ^ 2 * b ^ 2) l = (a ^ 2 + b ^ 2 - t ^ 2) * Yr ((a ^ 2 + b ^ 2 - t ^ 2) / 2) (a ^ 2 * b ^ 2) (l + 1) * (2 * ↑l + 3) - 2 * (↑l + 1) ^ 2 * a ^ 2 * b ^ 2 * Yr ((a ^ 2 + b ^ 2 - t ^ 2) / 2) (a ^ 2 * b ^ 2) l -/ ring

lemma body2_eval (c x : ℕ) {top : ℕ} (ht : 0 < top) (e p q : ℕ) (a b t : ℝ) :
    ev3 (D + 2 * (top - 1)) (D + 2 * (top - 1)) top a b (t ^ 2) (body2 c x top e p q) =
      ∑ l ∈ range top, QQ l a b t * ev D a fun i => ev D b fun j => gram c x e p q l i j := by
  obtain ⟨n, rfl⟩ := Nat.exists_eq_add_one.2 ht
  --> n : ℕ;  ht : 0 < n + 1
  --> ⊢ ev3 (D + 2 * (n + 1 - 1)) (D + 2 * (n + 1 - 1)) (n + 1) a b (t ^ 2) (body2 c x (n + 1) e p q) = ∑ l ∈ range (n + 1), …
  refine (ev3_rot ..).trans ?_
  --> ⊢ (ev3 (n + 1) (D + 2 * (n + 1 - 1)) (D + 2 * (n + 1 - 1)) (t ^ 2) a b fun i j k => body2 c x (n + 1) e p q j k i) = …
  simp only [ev3, body2, ev_sum, Nat.add_sub_cancel]
  --> ⊢ (∑ u ∈ range (n + 1), ev (n + 1) (t ^ 2) fun i => ∑ u_1 ∈ range (u + 1 - i), ev (D + 2 * n) a fun i_1 => ev (D + 2 * n) b fun i_2 => if 2 * u_1 ≤ i_1 ∧ i_1 < 2 * u_1 + D then if 2 * (u - i - u_1) ≤ i_2 ∧ i_2 < 2 * (u - i - u_1) + D then legendre u u_1 (u - i - u_1) i * gram c x e p q u (i_1 - 2 * u_1) (i_2 - 2 * (u - i - u_1)) else 0 else 0) = …
  refine sum_congr rfl fun l hl => ?_
  --> l : ℕ;  hl : l ∈ range (n + 1)
  --> ⊢ (ev (n + 1) (t ^ 2) fun i => ∑ u ∈ range (l + 1 - i), ev (D + 2 * n) a fun i_1 => ev (D + 2 * n) b fun i_2 => if 2 * u ≤ i_1 ∧ i_1 < 2 * u + D then if 2 * (l - i - u) ≤ i_2 ∧ i_2 < 2 * (l - i - u) + D then legendre l u (l - i - u) i * gram c x e p q l (i_1 - 2 * u) (i_2 - 2 * (l - i - u)) else 0 else 0) = …
  have hl := mem_range_succ_iff.1 hl
  --> hl : l ≤ n
  rw [← legendre_eval n a b t l hl, ev3_rot, ev3, ← ev_right]
  --> ⊢ … = ev (n + 1) (t ^ 2) fun i => (ev (n + 1) (a ^ 2) fun j => ev (n + 1) (b ^ 2) fun k => legendre l j k i) * …
  congr 1; ext m
  --> m : ℕ
  --> ⊢ (∑ u ∈ range (l + 1 - m), ev (D + 2 * n) a fun i => ev (D + 2 * n) b fun i_1 => if 2 * u ≤ i ∧ i < 2 * u + D then if 2 * (l - m - u) ≤ i_1 ∧ i_1 < 2 * (l - m - u) + D then legendre l u (l - m - u) m * gram c x e p q l (i - 2 * u) (i_1 - 2 * (l - m - u)) else 0 else 0) = (ev (n + 1) (a ^ 2) fun j => ev (n + 1) (b ^ 2) fun k => legendre l j k m) * …
  rw [← ev_right]
  --> ⊢ … = ev (n + 1) (a ^ 2) fun i => (ev (n + 1) (b ^ 2) fun k => legendre l i k m) * …
  refine sum_subset_zero_on_sdiff (range_subset_range.2 (by omega)) (fun u hu => ?_) fun u hu => ?_
  --> u : ℕ;  hu : u ∈ range (n + 1) \ range (l + 1 - m)  ⊢ (fun i => …) u * (a ^ 2) ^ u = 0
  · simp only [mem_sdiff, mem_range] at hu
    --> hu : u < n + 1 ∧ ¬u < l + 1 - m
    simp only [fun v => legendre_supp l u v m (by omega), ev_zero, zero_mul]
  --> u : ℕ;  hu : u ∈ range (l + 1 - m)  ⊢ (ev (D + 2 * n) a …) = (fun i => …) u * (a ^ 2) ^ u
  have hu := mem_range.1 hu
  --> hu : u < l + 1 - m
  have : ev (n + 1) (b ^ 2) (fun v => legendre l u v m) = legendre l u (l - m - u) m * (b ^ 2) ^ (l - m - u) :=
    sum_eq_single_of_mem (f := fun v => legendre l u v m * (b ^ 2) ^ v) _ (mem_range.2 (by omega)) fun v _ hv => by
      --> v : ℕ;  x✝ : v ∈ range (n + 1);  hv : v ≠ l - m - u  ⊢ legendre l u v m * (b ^ 2) ^ v = 0
      rw [legendre_supp _ _ _ _ (by omega), zero_mul]
  simp only [ev_ite, ev_zero, this, fun i => ev_shift (x := b) (n := D + 2 * n) (m := 2 * (l - m - u)) (k := D) (by omega)
    fun j => legendre l u (l - m - u) m * gram c x e p q l i j]
  --> ⊢ (ev (D + 2 * n) a fun i => if 2 * u ≤ i ∧ i < 2 * u + D then b ^ (2 * (l - m - u)) * ev D b fun j => legendre l u (l - m - u) m * gram c x e p q l (i - 2 * u) j else 0) = (legendre l u (l - m - u) m * (b ^ 2) ^ (l - m - u) * …) * (a ^ 2) ^ u
  rw [ev_shift (by omega) fun i => b ^ (2 * (l - m - u)) * ev D b fun j => legendre l u (l - m - u) m * gram c x e p q l i j]
  --> ⊢ (a ^ (2 * u) * ev D a fun i => b ^ (2 * (l - m - u)) * ev D b fun j => legendre l u (l - m - u) m * gram c x e p q l i j) = …
  simp only [ev_left, pow_mul]; /-> ⊢ (a ^ 2) ^ u * ((b ^ 2) ^ (l - m - u) * (legendre l u (l - m - u) m * ev D a fun i => ev D b (gram c x e p q l i))) = … -/ ring

lemma allowed_far (H : Facts) : allowed 1 M = 1 := by simp [allowed, outside, H.1.2.2.2.2.1]

lemma body1_far (H : Facts) (c x k : ℕ) : body1 c x M k = 0 := by
  simp [body1, allowed_far H, total, mark, field_far]
lemma body2_far (H : Facts) (c x top e i j m : ℕ) {p q : ℕ} (h : p = M ∨ q = M) : body2 c x top e p q i j m = 0 := by
  rcases h with rfl | rfl <;> simp [body2, gram, allowed_far H, total, mark, field_far]

lemma cert2P (H : Facts) (c : ℕ) (y v : Space) :
    (cert c 1).2.2 y v = ev3 nP nP nP ‖y‖ ‖v‖ ‖v - y‖ (corner c (idx ‖y‖) (idx ‖v‖) (idx ‖v - y‖)) := by
  have hD := H.1.2.1
  --> hD : 0 < D
  rw [gram_eval H, ← body2_eval c 1 (H.1.2.2.1.trans_le H.1.2.2.2.1)]
  --> ⊢ ev3 (D + 2 * (L - 1)) (D + 2 * (L - 1)) L ‖y‖ ‖v‖ (‖v - y‖ ^ 2) (body2 c 1 L (outside (idx ‖v - y‖)) (idx ‖y‖) (idx ‖v‖)) = …
  unfold ev3
  --> ⊢ (ev (D + 2 * (L - 1)) ‖y‖ fun i => ev (D + 2 * (L - 1)) ‖v‖ fun j => ev L (‖v - y‖ ^ 2) fun k => body2 c 1 L (outside (idx ‖v - y‖)) (idx ‖y‖) (idx ‖v‖) i j k) = ev nP ‖y‖ fun i => ev nP ‖v‖ fun j => ev nP ‖v - y‖ fun k => corner c (idx ‖y‖) (idx ‖v‖) (idx ‖v - y‖) i j k
  congr 1; ext i; congr 1; ext j
  --> i j : ℕ  ⊢ (ev L (‖v - y‖ ^ 2) …) = …
  rw [← ev_even (n := nP) (by unfold nP; /-> ⊢ 2 * L ≤ D + 2 * (L - 1) + 1 -/ omega)]
  --> ⊢ (ev nP ‖v - y‖ fun i_1 => if i_1 % 2 = 0 ∧ i_1 / 2 < L then body2 c 1 L (outside (idx ‖v - y‖)) (idx ‖y‖) (idx ‖v‖) i j (i_1 / 2) else 0) = …
  congr 1; ext k
  --> k : ℕ
  --> ⊢ (if k % 2 = 0 ∧ k / 2 < L then body2 c 1 L (outside (idx ‖v - y‖)) (idx ‖y‖) (idx ‖v‖) i j (k / 2) else 0) = …
  unfold corner cavityKernel
  --> ⊢ … = if idx ‖y‖ < M ∧ idx ‖v‖ < M then if k % 2 = 0 ∧ k / 2 < L then body2 c 1 L (outside (idx ‖v - y‖)) (idx ‖y‖) (idx ‖v‖) i j (k / 2) else 0 else 0
  by_cases h : idx ‖y‖ < M ∧ idx ‖v‖ < M
  --> h : idx ‖y‖ < M ∧ idx ‖v‖ < M
  · rw [if_pos h]
  --> h : ¬(idx ‖y‖ < M ∧ idx ‖v‖ < M)
  · rw [if_neg h, body2_far H _ _ _ _ _ _ _ (by have := idx_le ‖y‖; have := idx_le ‖v‖; omega), ite_self]

lemma cert2U (H : Facts) {c : ℕ} (hc : c < links + 1) (y v : Space) : (cert c 0).2.2 y v =
    ev L0 (‖v - y‖ ^ 2) fun w => ev nU ‖y‖ fun i => ev nU ‖v‖ fun j =>
      pointKernel c (outside (idx ‖v - y‖)) (idx ‖y‖) (idx ‖v‖) w i j := by
  refine Eq.trans ?_ (ev3_rot L0 nU nU _ _ _ (body2 c 0 L0 _ _ _))
  --> ⊢ (cert c 0).2.2 y v = ev3 nU nU L0 ‖y‖ ‖v‖ (‖v - y‖ ^ 2) (body2 c 0 L0 (outside (idx ‖v - y‖)) (idx ‖y‖) (idx ‖v‖))
  rw [gram_eval H, nU, body2_eval c 0 H.1.2.2.1]
  --> ⊢ (∑ l ∈ range L, QQ l ‖y‖ ‖v‖ ‖v - y‖ * ev D ‖y‖ fun i => ev D ‖v‖ fun j => gram c 0 (outside (idx ‖v - y‖)) (idx ‖y‖) (idx ‖v‖) l i j) = ∑ l ∈ range L0, QQ l ‖y‖ ‖v‖ ‖v - y‖ * ev D ‖y‖ fun i => ev D ‖v‖ fun j => gram c 0 (outside (idx ‖v - y‖)) (idx ‖y‖) (idx ‖v‖) l i j
  refine (sum_subset (range_subset_range.2 H.1.2.2.2.1) fun l h1 h2 => ?_).symm
  --> l : ℕ;  h1 : l ∈ range L;  h2 : l ∉ range L0  ⊢ (QQ l ‖y‖ ‖v‖ ‖v - y‖ * …) = 0
  rw [mem_range] at h1 h2
  --> h1 : l < L;  h2 : ¬l < L0
  have h := ((H.2.2.2.1 c hc).2.2 l h1).resolve_left h2
  --> h : rank c l 1 = 0
  have : l ≠ 0 := by have := H.1.2.2.1; /-> this : 0 < L0 -/ omega
  simp [gram, this, sum_range_succ, h, sign, ev_zero]

end HS
end

/-! # Part F. Integrating the kernels, and following the chain of certificates. -/
noncomputable section
namespace HS
open Finset Numerics

lemma primitive_eval {n i j : ℕ} (h : i + j + 2 ≤ n) (t b e r : ℝ) :
    ev n r (fun k => primitive i j t b e k) = ∫ a in 0..b * r + e, a ^ i * (a + t * r) ^ j := by
  simp only [primitive, ev_sum, add_pow _ (t * r), mul_sum]
  --> ⊢ (∑ u ∈ range (j + 1), ev n r fun i_1 => if j - u ≤ i_1 ∧ i_1 < j - u + (i + u + 1 + 1) then ↑(j.choose u) * t ^ (j - u) / ↑(i + u + 1) * (↑((i + u + 1).choose (i_1 - (j - u))) * b ^ (i_1 - (j - u)) * e ^ (i + u + 1 - (i_1 - (j - u)))) else 0) = ∫ (a : ℝ) in 0..b * r + e, ∑ i_1 ∈ range (j + 1), a ^ i * (a ^ i_1 * (t * r) ^ (j - i_1) * ↑(j.choose i_1))
  rw [intervalIntegral.integral_finsetSum fun _ _ => Continuous.intervalIntegrable (by fun_prop) _ _]
  --> ⊢ … = ∑ i_1 ∈ range (j + 1), ∫ (x : ℝ) in 0..b * r + e, x ^ i * (x ^ i_1 * (t * r) ^ (j - i_1) * ↑(j.choose i_1))
  refine sum_congr rfl fun u hu => ?_
  --> u : ℕ;  hu : u ∈ range (j + 1)
  --> ⊢ (ev n r …) = ∫ (x : ℝ) in 0..b * r + e, x ^ i * (x ^ u * (t * r) ^ (j - u) * ↑(j.choose u))
  have hu := mem_range.1 hu
  --> hu : u < j + 1
  rw [ev_shift (by omega) fun w => (j.choose u : ℝ) * t ^ (j - u) / (i + u + 1 : ℕ) *
    ((i + u + 1).choose w * b ^ w * e ^ (i + u + 1 - w)), ev_left]
  --> ⊢ r ^ (j - u) * (… * ev (i + u + 1 + 1) r fun w => ↑((i + u + 1).choose w) * b ^ w * e ^ (i + u + 1 - w)) = …
  have : ev (i + u + 1 + 1) r (fun w => (i + u + 1).choose w * b ^ w * e ^ (i + u + 1 - w)) = (b * r + e) ^ (i + u + 1) := by
    rw [add_pow]; /-> ⊢ … = ∑ m ∈ range (i + u + 1 + 1), (b * r) ^ m * e ^ (i + u + 1 - m) * ↑((i + u + 1).choose m) -/ exact sum_congr rfl fun _ _ => by ring
  simp only [this, ← mul_assoc, ← pow_add, intervalIntegral.integral_mul_const, integral_pow]
  --> ⊢ r ^ (j - u) * (↑(j.choose u) * t ^ (j - u) / ↑(i + u + 1)) * (b * r + e) ^ (i + u + 1) = ((b * r + e) ^ (i + u + 1) - 0 ^ (i + u + 1)) / (↑(i + u) + 1) * (t * r) ^ (j - u) * ↑(j.choose u)
  rw [zero_pow (by omega)]; push_cast; /-> ⊢ r ^ (j - u) * (↑(j.choose u) * t ^ (j - u) / (↑i + ↑u + 1)) * (b * r + e) ^ (i + u + 1) = ((b * r + e) ^ (i + u + 1) - 0) / (↑i + ↑u + 1) * (t * r) ^ (j - u) * ↑(j.choose u) -/ ring

def clipF (A : ℝ) (i j : ℕ) (s c : ℝ) : ℝ := ∫ a in 0..max 0 (min (c - s) A), a ^ i * (a + s) ^ j

lemma side_eq {A B : ℝ} (hA : 0 ≤ A) (hB : 0 ≤ B) (i j : ℕ) (s : ℝ) :
    side A B i j s = B ^ j * (∫ a in 0..A, a ^ i) + clipF A i j s B + ((-1) ^ j - 1) * clipF A i j s 0 -
      (-1) ^ j * clipF A i j s (-B) + B ^ j * (clipF A i 0 s (-B) - clipF A i 0 s B) := by
  have k : ∀ (x y c : ℝ) (m : ℕ), x ≤ y → (∀ a, x < a → a < y → min |a + s| B ^ j = c * (a + s) ^ m) →
      (∫ a in 0..y, a ^ i * min |a + s| B ^ j) - (∫ a in 0..x, a ^ i * min |a + s| B ^ j) =
      c * ((∫ a in 0..y, a ^ i * (a + s) ^ m) - ∫ a in 0..x, a ^ i * (a + s) ^ m) := by
    intro x y c m h e
    --> x y c : ℝ;  m : ℕ;  h : x ≤ y;  e : ∀ (a : ℝ), x < a → a < y → min |a + s| B ^ j = c * (a + s) ^ m
    rw [intervalIntegral.integral_interval_sub_left, intervalIntegral.integral_interval_sub_left,
      ← intervalIntegral.integral_const_mul]
    --> ⊢ ∫ (x : ℝ) in x..y, x ^ i * min |x + s| B ^ j = ∫ (x : ℝ) in x..y, c * (x ^ i * (x + s) ^ m)
    · simp only [intervalIntegral.integral_of_le h, integral_Ioc_eq_integral_Ioo]
      --> ⊢ ∫ (x : ℝ) in Set.Ioo x y, x ^ i * min |x + s| B ^ j ∂volume = ∫ (x : ℝ) in Set.Ioo x y, c * (x ^ i * (x + s) ^ m) ∂volume
      exact setIntegral_congr_fun measurableSet_Ioo fun a ha => by rw [e a ha.1 ha.2]; /-> a : ℝ;  ha : a ∈ Set.Ioo x y  ⊢ a ^ i * (c * (a + s) ^ m) = c * (a ^ i * (a + s) ^ m) -/ ring
    --> ⊢ IntervalIntegrable (fun a => a ^ i * (a + s) ^ m) volume 0 y
    all_goals exact Continuous.intervalIntegrable (by fun_prop) _ _
  have k1 := k 0 (max 0 (min (-B - s) A)) (B ^ j) 0 (by simp) fun a _ _ => by
    --> a : ℝ;  x✝¹ : 0 < a;  x✝ : a < max 0 (min (-B - s) A)  ⊢ min |a + s| B ^ j = B ^ j * (a + s) ^ 0
    rw [show min |a + s| B = B by grind]; /-> ⊢ B ^ j = B ^ j * (a + s) ^ 0 -/ simp
  --> k1 : (∫ (a : ℝ) in 0..max 0 (min (-B - s) A), a ^ i * min |a + s| B ^ j) - ∫ (a : ℝ) in 0..0, a ^ i * min |a + s| B ^ j = B ^ j * ((∫ (a : ℝ) in 0..max 0 (min (-B - s) A), a ^ i * (a + s) ^ 0) - ∫ (a : ℝ) in 0..0, a ^ i * (a + s) ^ 0)
  have k2 := k (max 0 (min (-B - s) A)) (max 0 (min (0 - s) A)) ((-1) ^ j) j (by gcongr; linarith) fun a _ _ => by
    --> a : ℝ;  x✝¹ : max 0 (min (-B - s) A) < a;  x✝ : a < max 0 (min (0 - s) A)
    --> ⊢ min |a + s| B ^ j = (-1) ^ j * (a + s) ^ j
    clear k k1; rw [show min |a + s| B = -1 * (a + s) by grind, mul_pow]
  --> k2 : (∫ (a : ℝ) in 0..max 0 (min (0 - s) A), a ^ i * min |a + s| B ^ j) - ∫ (a : ℝ) in 0..max 0 (min (-B - s) A), a ^ i * min |a + s| B ^ j = (-1) ^ j * ((∫ (a : ℝ) in 0..max 0 (min (0 - s) A), a ^ i * (a + s) ^ j) - ∫ (a : ℝ) in 0..max 0 (min (-B - s) A), a ^ i * (a + s) ^ j)
  have k3 := k (max 0 (min (0 - s) A)) (max 0 (min (B - s) A)) 1 j (by gcongr) fun a _ _ => by
    --> a : ℝ;  x✝¹ : max 0 (min (0 - s) A) < a;  x✝ : a < max 0 (min (B - s) A)
    --> ⊢ min |a + s| B ^ j = 1 * (a + s) ^ j
    clear k k1 k2; rw [show min |a + s| B = a + s by grind, one_mul]
  --> k3 : (∫ (a : ℝ) in 0..max 0 (min (B - s) A), a ^ i * min |a + s| B ^ j) - ∫ (a : ℝ) in 0..max 0 (min (0 - s) A), a ^ i * min |a + s| B ^ j = 1 * ((∫ (a : ℝ) in 0..max 0 (min (B - s) A), a ^ i * (a + s) ^ j) - ∫ (a : ℝ) in 0..max 0 (min (0 - s) A), a ^ i * (a + s) ^ j)
  have k4 := k (max 0 (min (B - s) A)) A (B ^ j) 0 (by simp [hA]) fun a _ _ => by
    --> a : ℝ;  x✝¹ : max 0 (min (B - s) A) < a;  x✝ : a < A  ⊢ min |a + s| B ^ j = B ^ j * (a + s) ^ 0
    clear k k1 k2 k3; rw [show min |a + s| B = B by grind]; simp
  --> k4 : (∫ (a : ℝ) in 0..A, a ^ i * min |a + s| B ^ j) - ∫ (a : ℝ) in 0..max 0 (min (B - s) A), a ^ i * min |a + s| B ^ j = B ^ j * ((∫ (a : ℝ) in 0..A, a ^ i * (a + s) ^ 0) - ∫ (a : ℝ) in 0..max 0 (min (B - s) A), a ^ i * (a + s) ^ 0)
  simp only [side, clipF, intervalIntegral.integral_same, pow_zero, mul_one] at k1 k2 k3 k4 ⊢
  --> k1 : … - 0 = B ^ j * ((∫ (a : ℝ) in 0..max 0 (min (-B - s) A), a ^ i) - 0)
  --> k4 : … = B ^ j * ((∫ (a : ℝ) in 0..A, a ^ i) - ∫ (a : ℝ) in 0..max 0 (min (B - s) A), a ^ i)
  --> ⊢ ∫ (a : ℝ) in 0..A, a ^ i * min |a + s| B ^ j = ((((B ^ j * ∫ (a : ℝ) in 0..A, a ^ i) + ∫ (a : ℝ) in 0..max 0 (min (B - s) A), a ^ i * (a + s) ^ j) + ((-1) ^ j - 1) * ∫ (a : ℝ) in 0..max 0 (min (0 - s) A), a ^ i * (a + s) ^ j) - (-1) ^ j * ∫ (a : ℝ) in 0..max 0 (min (-B - s) A), a ^ i * (a + s) ^ j) + B ^ j * ((∫ (a : ℝ) in 0..max 0 (min (-B - s) A), a ^ i) - ∫ (a : ℝ) in 0..max 0 (min (B - s) A), a ^ i)
  linarith

section cell
variable (H : Facts) {m : ℕ} {r : ℝ} (h1 : m ≤ r * unit) (h2 : r * unit ≤ m + 1)
include H h1 h2

lemma clip_eval (p q s : ℕ) {t i j : ℕ} (ht : t < 2) (h : i + j + 2 ≤ nJ) :
    ev nJ r (fun k => if ((s : ℝ) - 1) * knot q - (2 * t - 1) * m - t < 0 then 0 else
      if ((s : ℝ) - 1) * knot q - (2 * t - 1) * m - t < knot p then
        primitive i j (2 * t - 1) (-(2 * t - 1)) ((s - 1) * radius q) k else primitive i j (2 * t - 1) 0 (radius p) k) =
      clipF (radius p) i j ((2 * t - 1) * r) ((s - 1) * radius q) := by
  have u0 := unit_pos H
  --> u0 : 0 < ↑unit
  obtain ⟨n, hn⟩ : ∃ n : ℤ, ((s : ℝ) - 1) * knot q - (2 * t - 1) * m - t = n :=
    ⟨((s : ℤ) - 1) * knot q - (2 * t - 1) * m - t, by push_cast; /-> ⊢ (↑s - 1) * ↑(knot q) - (2 * ↑t - 1) * ↑m - ↑t = (↑s - 1) * ↑(knot q) - (2 * ↑t - 1) * ↑m - ↑t -/ rfl⟩
  have e : ∀ p, radius p * unit = knot p := fun p => div_mul_cancel₀ _ u0.ne'
  have b : n ≤ ((s - 1) * radius q - (2 * t - 1) * r) * unit ∧ ((s - 1) * radius q - (2 * t - 1) * r) * unit ≤ n + 1 := by
    rw [← hn, ← e q]; /-> ⊢ (↑s - 1) * (radius q * ↑unit) - (2 * ↑t - 1) * ↑m - ↑t ≤ … ∧ … ≤ (↑s - 1) * (radius q * ↑unit) - (2 * ↑t - 1) * ↑m - ↑t + 1 -/ interval_cases t <;> push_cast <;> constructor <;> linarith
  simp only [ev_ite, ev_zero, primitive_eval h, hn, clipF]
  --> ⊢ (if ↑n < 0 then 0 else if ↑n < ↑(knot p) then ∫ (a : ℝ) in 0..-(2 * ↑t - 1) * r + (↑s - 1) * radius q, a ^ i * (a + (2 * ↑t - 1) * r) ^ j else ∫ (a : ℝ) in 0..0 * r + radius p, a ^ i * (a + (2 * ↑t - 1) * r) ^ j) = ∫ (a : ℝ) in 0..max 0 (min ((↑s - 1) * radius q - (2 * ↑t - 1) * r) (radius p)), a ^ i * (a + (2 * ↑t - 1) * r) ^ j
  rw [show -(2 * (t : ℝ) - 1) * r + (s - 1) * radius q = (s - 1) * radius q - (2 * t - 1) * r by ring]
  --> ⊢ (if ↑n < 0 then 0 else if ↑n < ↑(knot p) then ∫ (a : ℝ) in 0..(↑s - 1) * radius q - (2 * ↑t - 1) * r, a ^ i * (a + (2 * ↑t - 1) * r) ^ j else …) = …
  generalize (s - 1) * radius q - (2 * t - 1) * r = x at *
  --> x : ℝ;  b : ↑n ≤ x * ↑unit ∧ x * ↑unit ≤ ↑n + 1
  --> ⊢ (if ↑n < 0 then 0 else if ↑n < ↑(knot p) then ∫ (a : ℝ) in 0..x, a ^ i * (a + (2 * ↑t - 1) * r) ^ j else …) = ∫ (a : ℝ) in 0..max 0 (min x (radius p)), a ^ i * (a + (2 * ↑t - 1) * r) ^ j
  have := e p
  --> this : radius p * ↑unit = ↑(knot p)
  split_ifs with c1 c2
  --> c1 : ↑n < 0  ⊢ 0 = ∫ (a : ℝ) in 0..max 0 (min x (radius p)), a ^ i * (a + (2 * ↑t - 1) * r) ^ j
  · have : n + 1 ≤ 0 := by exact_mod_cast Int.add_one_le_of_lt (by exact_mod_cast c1)
    have : (n : ℝ) + 1 ≤ 0 := by exact_mod_cast this
    rw [max_eq_left (min_le_of_left_le (by nlinarith))]; /-> ⊢ 0 = ∫ (a : ℝ) in 0..0, a ^ i * (a + (2 * ↑t - 1) * r) ^ j -/ simp
  --> c1 : ¬↑n < 0;  c2 : ↑n < ↑(knot p)
  --> ⊢ ∫ (a : ℝ) in 0..x, a ^ i * (a + (2 * ↑t - 1) * r) ^ j = ∫ (a : ℝ) in 0..max 0 (min x (radius p)), a ^ i * (a + (2 * ↑t - 1) * r) ^ j
  · have : n + 1 ≤ knot p := Int.add_one_le_of_lt (by exact_mod_cast c2)
    have : (n : ℝ) + 1 ≤ knot p := by exact_mod_cast this
    rw [min_eq_left (by nlinarith), max_eq_right (by nlinarith)]
  --> c1 : ¬↑n < 0;  c2 : ¬↑n < ↑(knot p)
  --> ⊢ ∫ (a : ℝ) in 0..0 * r + radius p, a ^ i * (a + (2 * ↑t - 1) * r) ^ j = ∫ (a : ℝ) in 0..max 0 (min x (radius p)), a ^ i * (a + (2 * ↑t - 1) * r) ^ j
  · rw [min_eq_right (by nlinarith), max_eq_right (radius_nonneg p)]; /-> ⊢ … = ∫ (a : ℝ) in 0..radius p, a ^ i * (a + (2 * ↑t - 1) * r) ^ j -/ simp

lemma lens_eval (p q : ℕ) {i j : ℕ} (hi : i < nU) (hj : j < nU) :
    ev nJ r (fun k => lens m p q i j k) = lensF (radius p) (radius q) i j r := by
  have a : ∀ t s, t < 2 → ev nJ r (fun k => clipped m p q t s i j k) = _ :=
    fun t s ht => clip_eval H h1 h2 p q s (i := i + 1) (j := j + 2) ht (by unfold nJ; /-> t s : ℕ;  ht : t < 2  ⊢ i + 1 + (j + 2) + 2 ≤ 2 * nU + 3 -/ omega)
  --> a : ∀ (t s : ℕ), t < 2 → (ev nJ r fun k => clipped m p q t s i j k) = clipF (radius p) (i + 1) (j + 2) ((2 * ↑t - 1) * r) ((↑s - 1) * radius q)
  have b : ∀ t s, t < 2 → ev nJ r (fun k => flat m p q t s i k) = _ :=
    fun t s ht => clip_eval H h1 h2 p q s (i := i + 1) (j := 0) ht (by unfold nJ; /-> t s : ℕ;  ht : t < 2  ⊢ i + 1 + 0 + 2 ≤ 2 * nU + 3 -/ omega)
  --> b : ∀ (t s : ℕ), t < 2 → (ev nJ r fun k => flat m p q t s i k) = clipF (radius p) (i + 1) 0 ((2 * ↑t - 1) * r) ((↑s - 1) * radius q)
  simp only [lens, ev_add, ev_sub, ev_left, a 0 _ two_pos, a 1 _ one_lt_two, b 0 _ two_pos, b 1 _ one_lt_two, lensF,
    side_eq (radius_nonneg p) (radius_nonneg q), twoPi]
  congr 1
  --> ⊢ 2 * Real.pi / ↑(j + 2) = 2 * Real.pi / (↑j + 2)
  · simp
  · norm_num; ring

lemma shells_eval (p q : ℕ) {i j : ℕ} (hi : i < nU) (hj : j < nU) {v : Space} (hv : ‖v‖ = r) :
    ev nJ r (fun k => shells m p q k i j) = r * ∫ x, shell p i ‖x‖ * shell q j ‖x - v‖ := by
  simp only [shells, ev_sub, lens_eval H h1 h2 _ _ hi hj]
  --> ⊢ lensF (radius (p + 1)) (radius (q + 1)) i j r - lensF (radius (p + 1)) (radius q) i j r - (lensF (radius p) (radius (q + 1)) i j r - lensF (radius p) (radius q) i j r) = …
  subst hv
  --> h1 : ↑m ≤ ‖v‖ * ↑unit;  h2 : ‖v‖ * ↑unit ≤ ↑m + 1
  --> ⊢ lensF (radius (p + 1)) (radius (q + 1)) i j ‖v‖ - lensF (radius (p + 1)) (radius q) i j ‖v‖ - (lensF (radius p) (radius (q + 1)) i j ‖v‖ - lensF (radius p) (radius q) i j ‖v‖) = ‖v‖ * …
  by_cases v0 : v = 0
  --> v0 : v = 0
  · simp [v0, lensF]
  --> v0 : ¬v = 0
  have := norm_pos_iff.2 v0
  --> this : 0 < ‖v‖
  simp only [shell, sub_mul]
  --> ⊢ … = ‖v‖ * ∫ (x : Space), mono (radius (p + 1)) i ‖x‖ * (mono (radius (q + 1)) j ‖x - v‖ - mono (radius q) j ‖x - v‖) - mono (radius p) i ‖x‖ * (mono (radius (q + 1)) j ‖x - v‖ - mono (radius q) j ‖x - v‖)
  simp only [mul_sub]
  --> ⊢ … = ‖v‖ * ∫ (x : Space), mono (radius (p + 1)) i ‖x‖ * mono (radius (q + 1)) j ‖x - v‖ - mono (radius (p + 1)) i ‖x‖ * mono (radius q) j ‖x - v‖ - (mono (radius p) i ‖x‖ * mono (radius (q + 1)) j ‖x - v‖ - mono (radius p) i ‖x‖ * mono (radius q) j ‖x - v‖)
  rw [integral_sub, integral_sub, integral_sub]
  --> ⊢ … = ‖v‖ * (((∫ (a : Space), mono (radius (p + 1)) i ‖a‖ * mono (radius (q + 1)) j ‖a - v‖) - ∫ (a : Space), mono (radius (p + 1)) i ‖a‖ * mono (radius q) j ‖a - v‖) - ((∫ (a : Space), mono (radius p) i ‖a‖ * mono (radius (q + 1)) j ‖a - v‖) - ∫ (a : Space), mono (radius p) i ‖a‖ * mono (radius q) j ‖a - v‖))
  · simp only [bipolar (radius_nonneg _) (radius_nonneg _) _ _ v0]; /-> ⊢ … = ‖v‖ * (lensF (radius (p + 1)) (radius (q + 1)) i j ‖v‖ / ‖v‖ - lensF (radius (p + 1)) (radius q) i j ‖v‖ / ‖v‖ - (lensF (radius p) (radius (q + 1)) i j ‖v‖ / ‖v‖ - lensF (radius p) (radius q) i j ‖v‖ / ‖v‖)) -/ field_simp
  --> ⊢ Integrable (fun a => mono (radius p) i ‖a‖ * mono (radius (q + 1)) j ‖a - v‖) volume
  all_goals first | exact mono_int2 .. | exact (mono_int2 ..).sub (mono_int2 ..)

lemma point_eval {c : ℕ} (hc : c < links + 1) {y v : Space} (hv : ‖v - y‖ = r) (hp : idx r = piece m) {n : ℕ} (hn : n2 ≤ n) :
    ev n r (fun k => pointPair c m k) = r * ∫ x, (cert c 0).2.2 (y - x) (v - x) := by
  have I : ∀ p q i j, Integrable fun x : Space => shell p i ‖x‖ * shell q j ‖x - (y - v)‖ := fun p q i j => by
    --> p q i j : ℕ  ⊢ Integrable (fun x => shell p i ‖x‖ * shell q j ‖x - (y - v)‖) volume
    simp only [shell, sub_mul, mul_sub]
    --> ⊢ Integrable (fun x => mono (radius (p + 1)) i ‖x‖ * mono (radius (q + 1)) j ‖x - (y - v)‖ - mono (radius p) i ‖x‖ * mono (radius (q + 1)) j ‖x - (y - v)‖ - (mono (radius (p + 1)) i ‖x‖ * mono (radius q) j ‖x - (y - v)‖ - mono (radius p) i ‖x‖ * mono (radius q) j ‖x - (y - v)‖)) volume
    exact ((mono_int2 ..).sub (mono_int2 ..)).sub ((mono_int2 ..).sub (mono_int2 ..))
  have e : ∀ x, (cert c 0).2.2 (y - (y - x)) (v - (y - x)) =
      ∑ w ∈ range L0 ×ˢ range M ×ˢ range M ×ˢ range nU ×ˢ range nU, r ^ (2 * w.1) *
        pointKernel c (outside (piece m)) w.2.1 w.2.2.1 w.1 w.2.2.2.1 w.2.2.2.2 *
        (shell w.2.1 w.2.2.2.1 ‖x‖ * shell w.2.2.1 w.2.2.2.2 ‖x - (y - v)‖) := by
    intro x
    --> x : Space
    rw [cert2U H hc, sub_sub_sub_cancel_right, hv, hp, sub_sub_cancel, show v - (y - x) = x - (y - v) by abel, ev]
    --> ⊢ ∑ i ∈ range L0, (ev nU ‖x‖ fun i_1 => ev nU ‖x - (y - v)‖ fun j => pointKernel c (outside (piece m)) (idx ‖x‖) (idx ‖x - (y - v)‖) i i_1 j) * (r ^ 2) ^ i = …
    simp only [sum_product]
    --> ⊢ … = ∑ x_1 ∈ range L0, ∑ x_2 ∈ range M, ∑ x_3 ∈ range M, ∑ x_4 ∈ range nU, ∑ x_5 ∈ range nU, r ^ (2 * x_1) * pointKernel c (outside (piece m)) x_2 x_3 x_1 x_4 x_5 * (shell x_2 x_4 ‖x‖ * shell x_3 x_5 ‖x - (y - v)‖)
    refine sum_congr rfl fun w _ => ?_
    --> w : ℕ;  x✝ : w ∈ range L0
    --> ⊢ (ev nU ‖x‖ fun i => ev nU ‖x - (y - v)‖ fun j => pointKernel c (outside (piece m)) (idx ‖x‖) (idx ‖x - (y - v)‖) w i j) * (r ^ 2) ^ w = ∑ x_1 ∈ range M, ∑ x_2 ∈ range M, ∑ x_3 ∈ range nU, ∑ x_4 ∈ range nU, r ^ (2 * w) * pointKernel c (outside (piece m)) x_1 x_2 w x_3 x_4 * (shell x_1 x_3 ‖x‖ * shell x_2 x_4 ‖x - (y - v)‖)
    rw [split_shell H (norm_nonneg x) nU (fun p i => ev nU ‖x - (y - v)‖ fun j =>
      pointKernel c (outside (piece m)) p (idx ‖x - (y - v)‖) w i j)
      fun i => by simp only [pointKernel, body2_far H _ _ _ _ _ _ _ (.inl rfl), ev_zero], sum_mul]
    --> ⊢ ∑ i ∈ range M, (∑ i_1 ∈ range nU, (ev nU ‖x - (y - v)‖ fun j => pointKernel c (outside (piece m)) i (idx ‖x - (y - v)‖) w i_1 j) * shell i i_1 ‖x‖) * (r ^ 2) ^ w = …
    refine sum_congr rfl fun p _ => ?_
    --> p : ℕ;  x✝ : p ∈ range M
    --> ⊢ (∑ i ∈ range nU, (ev nU ‖x - (y - v)‖ fun j => pointKernel c (outside (piece m)) p (idx ‖x - (y - v)‖) w i j) * shell p i ‖x‖) * (r ^ 2) ^ w = ∑ x_1 ∈ range M, ∑ x_2 ∈ range nU, ∑ x_3 ∈ range nU, r ^ (2 * w) * pointKernel c (outside (piece m)) p x_1 w x_2 x_3 * (shell p x_2 ‖x‖ * shell x_1 x_3 ‖x - (y - v)‖)
    rw [sum_comm, sum_mul]
    --> ⊢ ∑ i ∈ range nU, … * (r ^ 2) ^ w = ∑ y_1 ∈ range nU, ∑ x_1 ∈ range M, ∑ x_2 ∈ range nU, r ^ (2 * w) * pointKernel c (outside (piece m)) p x_1 w y_1 x_2 * (shell p y_1 ‖x‖ * shell x_1 x_2 ‖x - (y - v)‖)
    refine sum_congr rfl fun i _ => ?_
    --> i : ℕ;  x✝ : i ∈ range nU
    --> ⊢ … = ∑ x_1 ∈ range M, ∑ x_2 ∈ range nU, r ^ (2 * w) * pointKernel c (outside (piece m)) p x_1 w i x_2 * (shell p i ‖x‖ * shell x_1 x_2 ‖x - (y - v)‖)
    rw [split_shell H (norm_nonneg _) nU (fun q j => pointKernel c (outside (piece m)) p q w i j)
      fun j => body2_far H _ _ _ _ _ _ _ (.inr rfl)]
    --> ⊢ (∑ p_1 ∈ range M, ∑ i_1 ∈ range nU, pointKernel c (outside (piece m)) p p_1 w i i_1 * shell p_1 i_1 ‖x - (y - v)‖) * shell p i ‖x‖ * (r ^ 2) ^ w = …
    simp only [sum_mul]
    --> ⊢ ∑ x_1 ∈ range M, ∑ i_1 ∈ range nU, pointKernel c (outside (piece m)) p x_1 w i i_1 * shell x_1 i_1 ‖x - (y - v)‖ * shell p i ‖x‖ * (r ^ 2) ^ w = …
    exact sum_congr rfl fun _ _ => sum_congr rfl fun _ _ => by ring
  rw [← integral_sub_left_eq_self _ volume y]
  --> ⊢ (ev n r fun k => pointPair c m k) = r * ∫ (x : Space), (cert c 0).2.2 (y - (y - x)) (v - (y - x))
  simp only [e]
  --> ⊢ (ev n r fun k => pointPair c m k) = r * ∫ (x : Space), ∑ w ∈ range L0 ×ˢ range M ×ˢ range M ×ˢ range nU ×ˢ range nU, r ^ (2 * w.1) * pointKernel c (outside (piece m)) w.2.1 w.2.2.1 w.1 w.2.2.2.1 w.2.2.2.2 * (shell w.2.1 w.2.2.2.1 ‖x‖ * shell w.2.2.1 w.2.2.2.2 ‖x - (y - v)‖)
  rw [integral_finsetSum _ fun _ _ => (I ..).const_mul _]
  --> ⊢ (ev n r fun k => pointPair c m k) = r * ∑ i ∈ …, ∫ (a : Space), r ^ (2 * i.1) * pointKernel c (outside (piece m)) i.2.1 i.2.2.1 i.1 i.2.2.2.1 i.2.2.2.2 * (shell i.2.1 i.2.2.2.1 ‖a‖ * shell i.2.2.1 i.2.2.2.2 ‖a - (y - v)‖) ∂volume
  simp only [integral_const_mul, sum_product, pointPair, ev_sum, mul_sum]
  refine sum_congr rfl fun w hw => ?_
  --> w : ℕ;  hw : w ∈ range L0
  --> ⊢ (ev n r fun i => if 2 * w ≤ i ∧ i < 2 * w + nJ then ∑ p ∈ range M, ∑ q ∈ range M, ∑ i_1 ∈ range nU, ∑ j ∈ range nU, pointKernel c (outside (piece m)) p q w i_1 j * shells m p q (i - 2 * w) i_1 j else 0) = ∑ x ∈ range M, ∑ x_1 ∈ range M, ∑ x_2 ∈ range nU, ∑ i ∈ range nU, r * (r ^ (2 * w) * pointKernel c (outside (piece m)) x x_1 w x_2 i * ∫ (a : Space), shell x x_2 ‖a‖ * shell x_1 i ‖a - (y - v)‖ ∂volume)
  have hw := mem_range.1 hw
  --> hw : w < L0
  rw [ev_shift (by unfold n2 at hn; omega) fun k => ∑ p ∈ range M, ∑ q ∈ range M, ∑ i ∈ range nU, ∑ j ∈ range nU,
    pointKernel c (outside (piece m)) p q w i j * shells m p q k i j]
  --> ⊢ (r ^ (2 * w) * ev nJ r fun k => ∑ p ∈ range M, ∑ q ∈ range M, ∑ i ∈ range nU, ∑ j ∈ range nU, pointKernel c (outside (piece m)) p q w i j * shells m p q k i j) = …
  simp only [ev_sum, ev_left, mul_sum]
  --> ⊢ ∑ x ∈ range M, ∑ x_1 ∈ range M, ∑ x_2 ∈ range nU, ∑ i ∈ range nU, r ^ (2 * w) * (… * ev nJ r fun i_1 => shells m x x_1 i_1 x_2 i) = ∑ x ∈ range M, ∑ x_1 ∈ range M, ∑ x_2 ∈ range nU, ∑ i ∈ range nU, r * (r ^ (2 * w) * pointKernel c (outside (piece m)) x x_1 w x_2 i * …)
  refine sum_congr rfl fun p _ => sum_congr rfl fun q _ => sum_congr rfl fun i hi => sum_congr rfl fun j hj => ?_
  --> p : ℕ;  x✝¹ : p ∈ range M;  q : ℕ;  x✝ : q ∈ range M;  i : ℕ;  hi : i ∈ range nU;  j : ℕ
  --> hj : j ∈ range nU
  --> ⊢ r ^ (2 * w) * (pointKernel c (outside (piece m)) p q w i j * ev nJ r fun i_1 => shells m p q i_1 i j) = r * (r ^ (2 * w) * pointKernel c (outside (piece m)) p q w i j * ∫ (a : Space), shell p i ‖a‖ * shell q j ‖a - (y - v)‖ ∂volume)
  rw [shells_eval H h1 h2 p q (mem_range.1 hi) (mem_range.1 hj) ((norm_sub_rev _ _).trans hv)]; /-> ⊢ r ^ (2 * w) * (… * (r * ∫ (x : Space), shell p i ‖x‖ * shell q j ‖x - (y - v)‖)) = … -/ ring
end cell

lemma cavity_eval (H : Facts) (c : ℕ) {m n : ℕ} {y : Space} (hp : idx ‖y‖ = piece m) (hn : n2 ≤ n) :
    ev n ‖y‖ (fun k => cavityPair c m k) = ‖y‖ * ((cert c 1).2.1 y - slack c) := by
  have hD := H.1.2.1
  --> hD : 0 < D
  have : n1 = 2 * (D + L) := rfl
  unfold n2 at hn
  --> hn : max (n1 + 1) (nJ + 2 * L0) ≤ n
  simp only [cavityPair, ev_sub]
  --> ⊢ ((ev n ‖y‖ fun i => if 1 ≤ i ∧ i < 1 + n1 then body1 c 1 (piece m) (i - 1) else 0) - ev n ‖y‖ fun i => if i = 1 then slack c else 0) = ‖y‖ * ((cert c 1).2.1 y - slack c)
  rw [ev_shift (by omega), ev_single (by omega), cert1 H, hp]; /-> ⊢ ‖y‖ ^ 1 * ev n1 ‖y‖ (body1 c 1 (piece m)) - slack c * ‖y‖ ^ 1 = ‖y‖ * (ev n1 ‖y‖ (body1 c 1 (piece m)) - slack c) -/ ring

lemma cert_far (H : Facts) (c x : ℕ) {y : Space} (h : radius M ≤ ‖y‖) :
    (cert c x).2.1 y = 0 ∧ ∀ v, (cert c x).2.2 y v = 0 ∧ (cert c x).2.2 v y = 0 := by
  have : idx ‖y‖ = M := (idx_le _).antisymm ((le_idx H (norm_nonneg _) le_rfl).2 h)
  simp [cert1 H, gram_eval H, this, ev, body1_far H, gram, allowed_far H, total, mark, field_far]

lemma single_eval (H : Facts) (c : ℕ) : Numerics.single c = (∫ y, (cert c 0).2.1 y) + slack c * (34 * radius M ^ 3) := by
  simp only [cert1 H, split_shell H (norm_nonneg _) n1 (body1 c 0) (body1_far H c 0), Numerics.single, ← sum_product']
  --> ⊢ ∑ x ∈ range M ×ˢ range n1, body1 c 0 x.1 x.2 * (4 * Real.pi * radius (x.1 + 1) ^ (x.2 + 3) / ↑(x.2 + 3) - 4 * Real.pi * radius x.1 ^ (x.2 + 3) / ↑(x.2 + 3)) + slack c * (34 * radius M ^ 3) = (∫ (y : Space), ∑ x ∈ range M ×ˢ range n1, body1 c 0 x.1 x.2 * shell x.1 x.2 ‖y‖) + slack c * (34 * radius M ^ 3)
  rw [integral_finsetSum _ fun _ _ => by exact ((mono_int ..).sub (mono_int ..)).const_mul _]
  --> ⊢ … = (∑ i ∈ range M ×ˢ range n1, ∫ (a : Space), body1 c 0 i.1 i.2 * shell i.1 i.2 ‖a‖) + slack c * (34 * radius M ^ 3)
  simp [integral_const_mul, shell, integral_sub (mono_int ..) (mono_int ..), ball_moment (radius_nonneg _)]

lemma triples_ok (H : Facts) {c : ℕ} (hc : c < links + 1) (x y v : Space) :
    (cert c 1).2.2 (y - x) (v - x) + (cert c 1).2.2 (v - x) (y - x) + (cert c 1).2.2 (x - y) (v - y) +
    (cert c 1).2.2 (v - y) (x - y) + (cert c 1).2.2 (x - v) (y - v) + (cert c 1).2.2 (y - v) (x - v) ≤ 0 := by
  let K : ℝ → ℝ → ℝ → ℝ := fun a b t => ev3 nP nP nP a b t (corner c (idx a) (idx b) (idx t))
  have key : ∀ a b t, a ≤ b → b ≤ t → t ≤ a + b → K a b t + K b a t + K a t b + K t a b + K b t a + K t b a ≤ 0 := by
    intro a b t hab hbt ht
    --> a b t : ℝ;  hab : a ≤ b;  hbt : b ≤ t;  ht : t ≤ a + b
    have a0 : 0 ≤ a := by linarith
    have b0 : 0 ≤ b := by linarith
    have t0 : 0 ≤ t := by linarith
    have lo := fun {a} (h : 0 ≤ a) => (le_idx H h (idx_le a)).1 le_rfl
    --> lo : ∀ {a : ℝ}, 0 ≤ a → radius (idx a) ≤ a
    have hi := fun {a} (h : 0 ≤ a) (k : idx a < M) => (idx_lt H h (p := idx a + 1) k).2 (by omega)
    --> hi : ∀ {a : ℝ}, 0 ≤ a → idx a < M → a < radius (idx a + 1)
    have i1 : idx a ≤ idx b := (le_idx H b0 (idx_le a)).2 ((lo a0).trans hab)
    have i2 : idx b ≤ idx t := (le_idx H t0 (idx_le b)).2 ((lo b0).trans hbt)
    by_cases hb : idx b < M
    swap
    --> hb : ¬idx b < M
    · simp only [K, ev3, corner, hb, show ¬idx t < M by omega, and_false, false_and, if_false, ev_zero]; /-> ⊢ 0 + 0 + 0 + 0 + 0 + 0 ≤ 0 -/ simp
    --> hb : idx b < M
    have ha' := hi a0 (by omega)
    --> ha' : a < radius (idx a + 1)
    have hb' := hi b0 hb
    --> hb' : b < radius (idx b + 1)
    have ht' : t < radius (idx t + 1) := by
      rcases (idx_le t).eq_or_lt with e | e
      --> e : idx t = M
      · rw [e, radius_last H]; /-> ⊢ t < 2 * radius M -/ linarith [(idx_lt H b0 le_rfl).2 hb]
      --> e : idx t < M
      · exact hi t0 e
    have w : ∀ {a}, 0 ≤ a → a ≤ radius (idx a + 1) → |a - centre (idx a)| ≤ width (idx a) := fun h k => by
      --> h : 0 ≤ a✝;  k : a✝ ≤ radius (idx a✝ + 1)  ⊢ |a✝ - centre (idx a✝)| ≤ width (idx a✝)
      have := lo h
      --> this : radius (idx a✝) ≤ a✝
      rw [abs_le, centre, width]; /-> ⊢ -((radius (idx a✝ + 1) - radius (idx a✝)) / 2) ≤ a✝ - (radius (idx a✝) + radius (idx a✝ + 1)) / 2 ∧ a✝ - (radius (idx a✝) + radius (idx a✝ + 1)) / 2 ≤ (radius (idx a✝ + 1) - radius (idx a✝)) / 2 -/ constructor <;> linarith
    rcases H.2.2.2.2.2.2.1 c hc _ hb (idx a) (by omega) (idx t) (Nat.lt_succ_of_le (idx_le t)) with h | h | h
    --> h : knot (idx a + 1) + knot (idx b + 1) ≤ knot (idx t)
    · have : radius (idx a + 1) + radius (idx b + 1) ≤ radius (idx t) := by
        unfold radius; rw [← add_div]; gcongr; /-> ⊢ ↑(knot (idx a + 1)) + ↑(knot (idx b + 1)) ≤ ↑(knot (idx t)) -/ exact_mod_cast h
      linarith [lo t0]
    --> h : idx t < idx b
    · omega
    --> h : failures 1 c (idx a) (idx b) (idx t) (tolerance c 1) nP nP nP (centre (idx a)) (width (idx a)) (centre (idx b)) (width (idx b)) (centre (idx t)) (width (idx t)) = 0
    have := failures_sound h (w a0 ha'.le) (w b0 hb'.le) (w t0 ht'.le) (fun _ => ⟨hab, hbt, ht⟩)
      fun _ => by unfold centre width; /-> x✝ : 1 = 1  ⊢ a < (radius (idx a) + radius (idx a + 1)) / 2 + (radius (idx a + 1) - radius (idx a)) / 2 ∧ b < (radius (idx b) + radius (idx b + 1)) / 2 + (radius (idx b + 1) - radius (idx b)) / 2 ∧ t < (radius (idx t) + radius (idx t + 1)) / 2 + (radius (idx t + 1) - radius (idx t)) / 2 -/ refine ⟨?_, ?_, ?_⟩ <;> linarith
    --> this : 0 ≤ ev3 nP nP nP a b t (source 1 c (idx a) (idx b) (idx t))
    simp only [K]
    --> ⊢ ev3 nP nP nP a b t (corner c (idx a) (idx b) (idx t)) + ev3 nP nP nP b a t (corner c (idx b) (idx a) (idx t)) + ev3 nP nP nP a t b (corner c (idx a) (idx t) (idx b)) + ev3 nP nP nP t a b (corner c (idx t) (idx a) (idx b)) + ev3 nP nP nP b t a (corner c (idx b) (idx t) (idx a)) + ev3 nP nP nP t b a (corner c (idx t) (idx b) (idx a)) ≤ 0
    rw [ev3_swap _ _ _ a b t, ev3_rot _ _ _ b a t, ev3_swap _ _ _ a b t, ev3_rot _ _ _ b t a, ev3_swap _ _ _ b t a]
    --> ⊢ ((((… + ev3 nP nP nP a b t fun i j k => corner c (idx b) (idx a) (idx t) j i k) + ev3 nP nP nP a b t fun i j k => corner c (idx a) (idx t) (idx b) i k j) + ev3 nP nP nP b t a fun i j k => corner c (idx t) (idx a) (idx b) j k i) + … + ev3 nP nP nP b t a fun i j k => corner c (idx t) (idx b) (idx a) j i k) ≤ 0
    simp only [ev3_rot _ _ _ a b t]
    --> ⊢ (((… + ev3 nP nP nP a b t fun i j k => corner c (idx t) (idx a) (idx b) k i j) + ev3 nP nP nP a b t fun i j k => corner c (idx b) (idx t) (idx a) j k i) + ev3 nP nP nP a b t fun i j k => corner c (idx t) (idx b) (idx a) k j i) ≤ 0
    simp only [ev3, source, if_true, triples, ev_neg, ev_add] at this
    simp only [ev3]; /-> ⊢ ((((((ev nP a fun i => ev nP b fun j => ev nP t fun k => corner c (idx a) (idx b) (idx t) i j k) + ev nP a fun i => ev nP b fun j => ev nP t fun k => …) + ev nP a fun i => ev nP b fun j => ev nP t fun k => …) + ev nP a fun i => ev nP b fun j => ev nP t fun k => …) + ev nP a fun i => ev nP b fun j => ev nP t fun k => …) + ev nP a fun i => ev nP b fun j => ev nP t fun k => …) ≤ 0 -/ linarith
  have e : ∀ x y v, (cert c 1).2.2 (y - x) (v - x) = K (dist x y) (dist x v) (dist y v) := fun x y v => by
    --> ⊢ (cert c 1).2.2 (y - x) (v - x) = K (dist x y) (dist x v) (dist y v)
    simp only [cert2P H, sub_sub_sub_cancel_right, dist_eq_norm', K]
  have t1 := dist_triangle x y v; have t2 := dist_triangle_left y v x; have t3 := dist_triangle_right x y v
  --> t1 : dist x v ≤ dist x y + dist y v;  t2 : dist y v ≤ dist x y + dist x v
  --> t3 : dist x y ≤ dist x v + dist y v
  simp only [e, dist_comm y x, dist_comm v x, dist_comm v y]
  --> ⊢ K (dist x y) (dist x v) (dist y v) + K (dist x v) (dist x y) (dist y v) + K (dist x y) (dist y v) (dist x v) + K (dist y v) (dist x y) (dist x v) + K (dist x v) (dist y v) (dist x y) + K (dist y v) (dist x v) (dist x y) ≤ 0
  generalize dist x y = a, dist x v = b, dist y v = t at *
  --> a b t : ℝ;  t1 : b ≤ a + t;  t2 : t ≤ a + b;  t3 : a ≤ b + t
  --> ⊢ K a b t + K b a t + K a t b + K t a b + K b t a + K t b a ≤ 0
  rcases le_total a b with h1 | h1 <;> rcases le_total b t with h2 | h2 <;> rcases le_total a t with h3 | h3 <;>
    first
    | linarith [key _ _ _ h1 h2 (by linarith)] | linarith [key _ _ _ h2 h1 (by linarith)]
    | linarith [key _ _ _ h1 h3 (by linarith)] | linarith [key _ _ _ h3 h1 (by linarith)]
    | linarith [key _ _ _ h2 h3 (by linarith)] | linarith [key _ _ _ h3 h2 (by linarith)]

lemma pairs_ok (H : Facts) {c : ℕ} (hc : c < links) {s : ℝ} (s0 : 0 ≤ s) (s1 : s ≤ 1) {y v : Space} (hv : v ≠ y)
    (hr : ‖v - y‖ < 2 * radius M) :
    ((1 - s) * activity c + s * activity (c + 1)) *
      ((1 - s) * (∫ x, (cert c 0).2.2 (y - x) (v - x)) + s * ∫ x, (cert (c + 1) 0).2.2 (y - x) (v - x)) +
      ((1 - s) * (cert c 1).2.1 (v - y) + s * (cert (c + 1) 1).2.1 (v - y)) ≤ (1 - s) * slack c + s * slack (c + 1) := by
  have u0 := unit_pos H
  --> u0 : 0 < ↑unit
  have r0 : 0 < ‖v - y‖ := norm_pos_iff.2 (sub_ne_zero.2 hv)
  obtain ⟨m, h1, h2⟩ : ∃ m : ℕ, m ≤ ‖v - y‖ * unit ∧ ‖v - y‖ * unit < m + 1 :=
    ⟨_, Nat.floor_le (by positivity), Nat.lt_floor_add_one _⟩
  rw [← radius_last H, radius, lt_div_iff₀ u0] at hr
  --> hr : ‖v - y‖ * ↑unit < ↑(knot (M + 1))
  have hm : m < cells := by unfold cells; /-> ⊢ m < knot (M + 1) -/ exact_mod_cast h1.trans_lt hr
  obtain ⟨p1, p2, p3⟩ := H.2.2.1 m hm
  --> p1 : piece m ≤ M;  p2 : knot (piece m) ≤ m;  p3 : m < knot (piece m + 1)
  have hp : idx ‖v - y‖ = piece m := by
    refine le_antisymm ?_ ((le_idx H r0.le p1).2 ((div_le_iff₀ u0).2 (le_trans (by exact_mod_cast p2) h1)))
    --> ⊢ idx ‖v - y‖ ≤ piece m
    rcases p1.eq_or_lt with e | e
    --> e : piece m = M
    · exact e ▸ idx_le _
    --> e : piece m < M
    · exact Nat.le_of_lt_succ ((idx_lt H r0.le e).1 ((lt_div_iff₀ u0).2 (h2.trans_le (by exact_mod_cast p3))))
  have key := failures_sound (H.2.2.2.2.2.1 c hc m hm) (a := ‖v - y‖) (b := s) (t := 0)
    (by rw [abs_le]; constructor <;> field_simp <;> linarith) (by rw [abs_le]; constructor <;> linarith) (by simp) (by simp [Dom]) (by simp)
  --> key : 0 ≤ ev3 n2 3 2 ‖v - y‖ s 0 (source 0 c m 0 0)
  simp only [ev3, source, zero_ne_one, if_false, ev_single two_pos, pow_zero, mul_one] at key
  --> key : 0 ≤ ev n2 ‖v - y‖ fun i => ev 3 s fun j => pairs c m (i + if m = 0 then 1 else 0) j
  obtain ⟨n, hn, key⟩ : ∃ n, n2 ≤ n ∧ 0 ≤ ev n ‖v - y‖ fun i => ev 3 s fun j => pairs c m i j := by
    by_cases m0 : m = 0
    --> m0 : m = 0
    · subst m0
      --> h1 : ↑0 ≤ ‖v - y‖ * ↑unit;  h2 : ‖v - y‖ * ↑unit < ↑0 + 1;  hm : 0 < cells;  p1 : piece 0 ≤ M
      --> p2 : knot (piece 0) ≤ 0;  p3 : 0 < knot (piece 0 + 1);  hp : idx ‖v - y‖ = piece 0
      --> key : 0 ≤ ev n2 ‖v - y‖ fun i => ev 3 s fun j => pairs c 0 (i + if 0 = 0 then 1 else 0) j
      --> ⊢ ∃ n, n2 ≤ n ∧ 0 ≤ ev n ‖v - y‖ fun i => ev 3 s fun j => pairs c 0 i j
      have z : ∀ c, pointPair c 0 0 = 0 := fun c => sum_eq_zero fun w _ => ite_eq_right_iff.2 fun _ =>
        sum_eq_zero fun p _ => sum_eq_zero fun q _ => sum_eq_zero fun i hi => sum_eq_zero fun j hj => by
          --> hc : c✝ < links
          --> key : 0 ≤ ev n2 ‖v - y‖ fun i => ev 3 s fun j => pairs c✝ 0 (i + if 0 = 0 then 1 else 0) j;  w : ℕ
          --> x✝³ : w ∈ range L0;  x✝² : 2 * w ≤ 0 ∧ 0 < 2 * w + nJ;  p : ℕ;  x✝¹ : p ∈ range M;  q : ℕ
          --> x✝ : q ∈ range M;  i : ℕ;  hi : i ∈ range nU;  j : ℕ;  hj : j ∈ range nU
          --> ⊢ pointKernel c (outside (piece 0)) p q w i j * shells 0 p q (0 - 2 * w) i j = 0
          have := shells_eval H (m := 0) (r := 0) (by simp) (by simp) p q (mem_range.1 hi) (mem_range.1 hj) norm_zero
          --> this : (ev nJ 0 fun k => shells 0 p q k i j) = 0 * ∫ (x : Space), shell p i ‖x‖ * shell q j ‖x - 0‖
          rw [ev, show nJ = 2 * nU + 2 + 1 from rfl, sum_range_succ'] at this
          --> this : ∑ k ∈ range (2 * nU + 2), shells 0 p q (k + 1) i j * 0 ^ (k + 1) + shells 0 p q 0 i j * 0 ^ 0 = …
          simp at this; /-> this : shells 0 p q 0 i j = 0 -/ simp [this]
      refine ⟨n2 + 1, by omega, (mul_nonneg key r0.le).trans_eq ?_⟩
      --> ⊢ (ev n2 ‖v - y‖ fun i => ev 3 s fun j => pairs c 0 (i + if 0 = 0 then 1 else 0) j) * ‖v - y‖ = ev (n2 + 1) ‖v - y‖ …
      have : ev 3 s (fun j => pairs c 0 0 j) = 0 := by simp [pairs, z, cavityPair, ev_zero]
      rw [ev, ev, sum_range_succ' _ n2, this, sum_mul]
      --> ⊢ ∑ i ∈ range n2, (ev 3 s …) * ‖v - y‖ ^ i * ‖v - y‖ = ∑ k ∈ range n2, (ev 3 s fun j => pairs c 0 (k + 1) j) * ‖v - y‖ ^ (k + 1) + 0 * ‖v - y‖ ^ 0
      simp [pow_succ, mul_assoc]
    --> m0 : ¬m = 0
    · exact ⟨n2, le_rfl, by simpa [m0] using key⟩
  rw [ev_comm] at key
  --> key : 0 ≤ ev 3 s fun j => ev n ‖v - y‖ fun i => pairs c m i j
  simp only [pairs, ev_neg, ev_ite, ev_add, ev_sub, ev_left, point_eval H h1 h2.le (c := c) (by omega) rfl hp hn,
    point_eval H h1 h2.le (c := c + 1) (by omega) rfl hp hn, cavity_eval H _ hp hn] at key
  simp only [ev, sum_range_succ, sum_range_zero, if_true, one_ne_zero, if_false, OfNat.ofNat_ne_zero, OfNat.ofNat_ne_one] at key
  refine le_of_mul_le_mul_left ?_ r0
  --> ⊢ ‖v - y‖ * (… + …) ≤ ‖v - y‖ * ((1 - s) * slack c + s * slack (c + 1))
  linarith

lemma BM.int_of_ball {f : Space → ℝ} (hf : BM f) (y : Space) (R : ℝ) (h : ∀ x, R ≤ ‖y - x‖ → f x = 0) : Integrable f := by
  have : IsFiniteMeasure (volume.restrict (Metric.ball y R)) := isFiniteMeasure_restrict.2 measure_ball_lt_top.ne
  exact IntegrableOn.integrable_of_forall_notMem_eq_zero (s := Metric.ball y R) hf.integrable
    fun x hx => h x (by simpa [dist_eq_norm'] using hx)

lemma link_ok (H : Facts) {c j : ℕ} (hc : c < links) (hj : j < steps) (hz : 0 < zed c (j + 1)) :
    DB (radius M) (zed c (j + 1)) (zed c (j + 1) * along (body0 c 0) (body0 (c + 1) 0) (j + 1) / denominator c (j + 1)) := by
  have hd := H.2.2.2.2.2.2.2.1 c hc j hj
  --> hd : 0 < denominator c (j + 1)
  have s0 : 0 ≤ ((j + 1 : ℕ) : ℝ) / steps := by positivity
  have s1 : ((j + 1 : ℕ) : ℝ) / steps ≤ 1 := div_le_one_of_le₀ (by exact_mod_cast hj) (by positivity)
  simp only [denominator, zed, along, ← cert0, single_eval H] at *
  --> hz : 0 < (1 - ↑(j + 1) / ↑steps) * activity c + ↑(j + 1) / ↑steps * activity (c + 1)
  --> hd : 0 < -(((1 - ↑(j + 1) / ↑steps) * activity c + ↑(j + 1) / ↑steps * activity (c + 1)) * ((1 - ↑(j + 1) / ↑steps) * ((∫ (y : Space), (cert c 0).2.1 y) + slack c * (34 * radius M ^ 3)) + ↑(j + 1) / ↑steps * ((∫ (y : Space), (cert (c + 1) 0).2.1 y) + slack (c + 1) * (34 * radius M ^ 3))) + ((1 - ↑(j + 1) / ↑steps) * (cert c 1).1 + ↑(j + 1) / ↑steps * (cert (c + 1) 1).1))
  --> ⊢ (long)
  generalize ((j + 1 : ℕ) : ℝ) / steps = s at *
  --> s : ℝ;  hz : 0 < (1 - s) * activity c + s * activity (c + 1);  s0 : 0 ≤ s;  s1 : s ≤ 1
  --> hd : 0 < -(((1 - s) * activity c + s * activity (c + 1)) * ((1 - s) * … + s * …) + ((1 - s) * (cert c 1).1 + s * (cert (c + 1) 1).1))
  --> ⊢ (long)
  have s2 := sub_nonneg.2 s1
  --> s2 : 0 ≤ 1 - s  ⊢ (long)
  have e0 := (H.2.2.2.1 c (by omega)).2.1
  --> e0 : 0 ≤ slack c  ⊢ (long)
  have e1 := (H.2.2.2.1 (c + 1) (by omega)).2.1
  --> e1 : 0 ≤ slack (c + 1)  ⊢ (long)
  have I1 : ∀ c, Integrable (cert c 0).2.1 := fun c =>
    (cert_valid H c).1.1.int_of_ball 0 (radius M) fun x hx => (cert_far H c 0 (by simpa using hx)).1
  have I2 : ∀ c y v, Integrable fun x => (cert c 0).2.2 (y - x) (v - x) := fun c y v =>
    ((cert_valid H c).1.2.comp (by fun_prop) (by fun_prop)).int_of_ball y (radius M) fun x hx => ((cert_far H c 0 hx).2 _).1
  refine density (((cert_valid H c).smul s2).add ((cert_valid H (c + 1)).smul s0))
    (ε := (1 - s) * slack c + s * slack (c + 1)) (radius_nonneg M) hz (by positivity) ?_ ?_ ?_ ?_ hd <;>
    simp only [Prod.fst_add, Prod.snd_add, Prod.smul_fst, Prod.smul_snd, Pi.add_apply, Pi.smul_apply, smul_eq_mul]
  --> ⊢ ∀ (y : Space), radius M ≤ ‖y‖ → (1 - s) * (cert c 0).2.1 y + s * (cert (c + 1) 0).2.1 y = 0 ∧ ∀ (v : Space), (1 - s) * (cert c 0).2.2 y v + s * (cert (c + 1) 0).2.2 y v = 0
  · intro y hy
    --> y : Space;  hy : radius M ≤ ‖y‖
    simp [cert_far H c 0 hy, cert_far H (c + 1) 0 hy]
  --> ⊢ ∀ (y v : Space), v ≠ y → (((1 - s) * activity c + s * activity (c + 1)) * ∫ (x : Space), (1 - s) * (cert c 0).2.2 (y - x) (v - x) + s * (cert (c + 1) 0).2.2 (y - x) (v - x)) + ((1 - s) * (cert c 1).2.1 (v - y) + s * (cert (c + 1) 1).2.1 (v - y)) ≤ if ‖v - y‖ < 2 * radius M then (1 - s) * slack c + s * slack (c + 1) else 0
  · intro y v hv
    --> y v : Space;  hv : v ≠ y
    split_ifs with h
    --> h : ‖v - y‖ < 2 * radius M
    --> ⊢ (((1 - s) * activity c + s * activity (c + 1)) * ∫ (x : Space), (1 - s) * (cert c 0).2.2 (y - x) (v - x) + s * (cert (c + 1) 0).2.2 (y - x) (v - x)) + ((1 - s) * (cert c 1).2.1 (v - y) + s * (cert (c + 1) 1).2.1 (v - y)) ≤ (1 - s) * slack c + s * slack (c + 1)
    · rw [integral_add ((I2 ..).const_mul _) ((I2 ..).const_mul _), integral_const_mul, integral_const_mul]
      --> ⊢ … * ((1 - s) * ∫ (a : Space), (cert c 0).2.2 (y - a) (v - a) ∂volume + s * ∫ (a : Space), (cert (c + 1) 0).2.2 (y - a) (v - a) ∂volume) + … ≤ …
      exact pairs_ok H hc s0 s1 hv h
    --> h : ¬‖v - y‖ < 2 * radius M
    --> ⊢ (((1 - s) * activity c + s * activity (c + 1)) * ∫ (x : Space), (1 - s) * (cert c 0).2.2 (y - x) (v - x) + s * (cert (c + 1) 0).2.2 (y - x) (v - x)) + ((1 - s) * (cert c 1).2.1 (v - y) + s * (cert (c + 1) 1).2.1 (v - y)) ≤ 0
    have : ∀ c x, (cert c 0).2.2 (y - x) (v - x) = 0 := fun c x => by
      --> hc : c✝ < links;  hz : 0 < (1 - s) * activity c✝ + s * activity (c✝ + 1)
      --> hd : 0 < -(((1 - s) * activity c✝ + s * activity (c✝ + 1)) * ((1 - s) * ((∫ (y : Space), (cert c✝ 0).2.1 y) + slack c✝ * (34 * radius M ^ 3)) + s * ((∫ (y : Space), (cert (c✝ + 1) 0).2.1 y) + slack (c✝ + 1) * (34 * radius M ^ 3))) + ((1 - s) * (cert c✝ 1).1 + s * (cert (c✝ + 1) 1).1))
      --> e0 : 0 ≤ slack c✝;  e1 : 0 ≤ slack (c✝ + 1);  x : Space  ⊢ (cert c 0).2.2 (y - x) (v - x) = 0
      rcases le_or_gt (radius M) ‖y - x‖ with k | k
      --> k : radius M ≤ ‖y - x‖
      · exact ((cert_far H c 0 k).2 _).1
      --> k : ‖y - x‖ < radius M
      · have := norm_sub_le (v - x) (y - x)
        --> this : ‖v - x - (y - x)‖ ≤ ‖v - x‖ + ‖y - x‖
        rw [sub_sub_sub_cancel_right] at this
        --> this : ‖v - y‖ ≤ ‖v - x‖ + ‖y - x‖
        exact ((cert_far H c 0 (by linarith)).2 _).2
    have k : radius M ≤ ‖v - y‖ := by linarith [radius_nonneg M]
    simp [this, (cert_far H _ 1 k).1]
  · intro x y v
    --> x y v : Space  ⊢ (long)
    linarith [mul_nonpos_of_nonneg_of_nonpos s2 (triples_ok H (c := c) (by omega) x y v),
      mul_nonpos_of_nonneg_of_nonpos s0 (triples_ok H (c := c + 1) (by omega) x y v)]
  · rw [integral_add ((I1 _).const_mul _) ((I1 _).const_mul _), integral_const_mul, integral_const_mul]; ring

lemma pressure_ok (H : Facts) : PB (radius M) (activity links) pressure := by
  have hs : (0 : ℝ) < steps := by exact_mod_cast H.2.2.2.2.2.2.2.2.1
  unfold pressure
  --> ⊢ PB (radius M) (activity links) (activity 0 + ∑ c ∈ range links, ∑ j ∈ range steps, zed c (j + 1) * along (body0 c 0) (body0 (c + 1) 0) (j + 1) / denominator c (j + 1) * Real.log (zed c (j + 1) / zed c j))
  generalize e : links = n
  --> n : ℕ;  e : links = n  ⊢ PB (radius M) (activity n) (activity 0 + ∑ c ∈ range n, …)
  replace e := e.ge
  --> e : n ≤ links
  induction n with
  --> e : 0 ≤ links  ⊢ PB (radius M) (activity 0) (activity 0 + ∑ c ∈ range 0, …)
  | zero => simpa using pb_start (radius_nonneg M) (H.2.2.2.1 0 (by omega)).1
  | succ c ih =>
    --> c : ℕ
    --> ih : c ≤ links → PB (radius M) (activity c) (activity 0 + ∑ c ∈ range c, ∑ j ∈ range steps, zed c (j + 1) * along (body0 c 0) (body0 (c + 1) 0) (j + 1) / denominator c (j + 1) * Real.log (zed c (j + 1) / zed c j))
    --> e : c + 1 ≤ links  ⊢ PB (radius M) (activity (c + 1)) (activity 0 + ∑ c ∈ range (c + 1), …)
    rw [sum_range_succ, ← add_assoc]
    --> ⊢ PB (radius M) (activity (c + 1)) (activity 0 + ∑ x ∈ range c, ∑ j ∈ range steps, zed x (j + 1) * along (body0 x 0) (body0 (x + 1) 0) (j + 1) / denominator x (j + 1) * Real.log (zed x (j + 1) / zed x j) + …)
    replace ih := ih (by omega)
    --> ih : PB (radius M) (activity c) (activity 0 + ∑ c ∈ range c, ∑ j ∈ range steps, zed c (j + 1) * along (body0 c 0) (body0 (c + 1) 0) (j + 1) / denominator c (j + 1) * Real.log (zed c (j + 1) / zed c j))
    have z0 : zed c 0 = activity c := by simp [zed, along]
    have z1 : zed c steps = activity (c + 1) := by simp [zed, along, div_self hs.ne']
    have up : Monotone (zed c) := fun i j h => by
      --> i j : ℕ;  h : i ≤ j  ⊢ zed c i ≤ zed c j
      have : (i : ℝ) / steps ≤ j / steps := by gcongr
      unfold zed along; /-> ⊢ (1 - ↑i / ↑steps) * activity c + ↑i / ↑steps * activity (c + 1) ≤ (1 - ↑j / ↑steps) * activity c + ↑j / ↑steps * activity (c + 1) -/ nlinarith [H.2.2.2.2.1 c e]
    have pos : ∀ j, 0 < zed c j := fun j => (z0 ▸ (H.2.2.2.1 c (by omega)).1).trans_le (up j.zero_le)
    rw [← z1]
    --> ⊢ PB (radius M) (zed c steps) …
    generalize activity 0 + _ = P at ih ⊢
    --> P : ℝ;  ih : PB (radius M) (activity c) P  ⊢ PB (radius M) (zed c steps) (P + …)
    generalize e' : steps = j
    --> j : ℕ;  e' : steps = j  ⊢ PB (radius M) (zed c j) (P + ∑ j ∈ range j, …)
    replace e' := e'.ge
    --> e' : j ≤ steps
    induction j with
    --> e' : 0 ≤ steps  ⊢ PB (radius M) (zed c 0) (P + ∑ j ∈ range 0, …)
    | zero => simpa [z0] using ih
    | succ j ih =>
      --> ih : j ≤ steps → PB (radius M) (zed c j) (P + ∑ j ∈ range j, zed c (j + 1) * along (body0 c 0) (body0 (c + 1) 0) (j + 1) / denominator c (j + 1) * Real.log (zed c (j + 1) / zed c j))
      --> e' : j + 1 ≤ steps  ⊢ PB (radius M) (zed c (j + 1)) (P + ∑ j ∈ range (j + 1), …)
      rw [sum_range_succ, ← add_assoc]
      --> ⊢ PB (radius M) (zed c (j + 1)) (P + ∑ x ∈ range j, zed c (x + 1) * along (body0 c 0) (body0 (c + 1) 0) (x + 1) / denominator c (x + 1) * Real.log (zed c (x + 1) / zed c x) + …)
      exact pb_step (ih (by omega)) (link_ok H e e' (pos _)) (pos _) (up j.le_succ)

lemma claim (H : Facts) (hp : 0 < packing) {b : ℝ} (h : b < freeEnergy packing) : Claim b :=
  claim_of hp (H.2.2.2.1 links (by omega)).1 (pressure_ok H) h

end HS
end

theorem main : Facts → Claim (1.656905) := fun H =>
  HS.claim H (by norm_num [packing]) (lt_of_eq_of_lt (by norm_num) (lt_of_lt_of_eq H.2.2.2.2.2.2.2.2.2.1
    (congrArg Numerics.freeEnergy (by norm_num [packing]))))
```
